# CHBeHe⁶⁺: pair contact: bounds proved in Lean

## Problem

I want rigorous lower and upper bounds on the density of electron pairs at contact in the ground state of CHBeHe⁶⁺ in a planar arrangement. That is the mean of δ(rᵢ − rⱼ) summed over the pairs of electrons, in bohr⁻³. The Hamiltonian is the nonrelativistic Coulomb one, with fixed point nuclei, whose positions the Lean file below gives in bohr. If the lowest level is degenerate, I want the least value over its real wave functions.

## Result

The exact value is between 0.0 and 39.0670.

## The claim in Lean 4

```lean
import Mathlib

open MeasureTheory

abbrev Space := EuclideanSpace ℝ (Fin 3)

/-- `N` quantum particles: their masses, their potential energy, and a condition on their wave function. -/
structure Particles (N : ℕ) where
  mass : Fin N → ℝ
  potential : (Fin N → Space) → ℝ
  Allowed : ((Fin N → Space) → ℝ) → Prop

def Particles.IsState {N : ℕ} (S : Particles N) (ψ : (Fin N → Space) → ℝ) : Prop :=
  ContDiff ℝ (⊤ : ℕ∞) ψ ∧ HasCompactSupport ψ ∧ S.Allowed ψ ∧ ∫ x, ψ x ^ 2 = 1

noncomputable def kinetic {N : ℕ} (mass : Fin N → ℝ) (ψ : (Fin N → Space) → ℝ)
    (x : Fin N → Space) : ℝ :=
  ∑ i, ∑ k, fderiv ℝ ψ x (Pi.single i (EuclideanSpace.single k 1)) ^ 2 / (2 * mass i)

noncomputable def Particles.energy {N : ℕ} (S : Particles N) (ψ : (Fin N → Space) → ℝ) : ℝ :=
  ∫ x, (kinetic S.mass ψ x + S.potential x * ψ x ^ 2)

noncomputable def Particles.groundEnergy {N : ℕ} (S : Particles N) : ℝ :=
  sInf (S.energy '' {ψ | S.IsState ψ})

/-- The Pauli principle for electrons, of which the first `up` have spin up and the rest spin down. -/
def Pauli {N : ℕ} (up : ℕ) (ψ : (Fin N → Space) → ℝ) : Prop :=
  ∀ i j : Fin N, i ≠ j → (i.val < up ↔ j.val < up) → ∀ x, ψ (x ∘ Equiv.swap i j) = -ψ x

/-- The Coulomb energy of electrons at `x`, among nuclei given as (charge, position). -/
noncomputable def coulomb {N : ℕ} (nuclei : List (ℝ × Space)) (x : Fin N → Space) : ℝ :=
  ∑ i, ((∑ j ∈ Finset.Iio i, 1 / ‖x i - x j‖) - (nuclei.map fun n => n.1 / ‖x i - n.2‖).sum)

/-- The Coulomb repulsion of the nuclei, with each pair counted once. -/
noncomputable def nuclearRepulsion : List (ℝ × Space) → ℝ
  | [] => 0
  | n :: rest => (rest.map fun m => n.1 * m.1 / ‖n.2 - m.2‖).sum + nuclearRepulsion rest

/-- `N` electrons, `up` of them with spin up, among fixed nuclei. -/
noncomputable def molecule (N up : ℕ) (nuclei : List (ℝ × Space)) : Particles N where
  mass _ := 1
  potential x := coulomb nuclei x + nuclearRepulsion nuclei
  Allowed := Pauli up

/-- The same particles, with a further condition on their wave function. -/
def Particles.restrict {N : ℕ} (S : Particles N) (P : ((Fin N → Space) → ℝ) → Prop) : Particles N :=
  { S with Allowed := fun ψ => S.Allowed ψ ∧ P ψ }

/-- The same particles, with `V` added to their potential energy. -/
def Particles.perturb {N : ℕ} (S : Particles N) (V : (Fin N → Space) → ℝ) : Particles N :=
  { S with potential := fun x => S.potential x + V x }

/-- The energy levels, by the min-max principle. They are counted from 0, with multiplicity. -/
noncomputable def Particles.level {N : ℕ} (S : Particles N) (k : ℕ) : ℝ :=
  sInf {E | ∃ ψ : Fin (k + 1) → (Fin N → Space) → ℝ, ∀ c : Fin (k + 1) → ℝ, ∑ a, c a ^ 2 = 1 →
    S.IsState (∑ a, c a • ψ a) ∧ S.energy (∑ a, c a • ψ a) ≤ E}

noncomputable def mean {N : ℕ} (f ψ : (Fin N → Space) → ℝ) : ℝ :=
  ∫ x, f x * ψ x ^ 2

/-- The value of `A` in the ground state, or its least value if there are several: the lower limit of
`A ψ` as the energy of `ψ` tends to the lowest. -/
noncomputable def Particles.groundValue {N : ℕ} (S : Particles N) (A : ((Fin N → Space) → ℝ) → ℝ) : ℝ :=
  sSup {a | ∃ ε > 0, ∀ ψ, S.IsState ψ → S.energy ψ ≤ S.groundEnergy + ε → a ≤ A ψ}

/-- The ground state's mean of a singular function, given as the limit of `f a` as `a` falls to 0. -/
noncomputable def Particles.singularMean {N : ℕ} (S : Particles N)
    (f : ℝ → (Fin N → Space) → ℝ) : ℝ :=
  Filter.liminf (fun a => S.groundValue (mean (f a))) (nhdsWithin 0 (Set.Ioi 0))

/-- As `a` falls to 0, `spike a ‖y‖` tends to Dirac's delta function in three dimensions. -/
noncomputable def spike (a r : ℝ) : ℝ :=
  3 * a ^ 2 / (4 * Real.pi * Real.sqrt (r ^ 2 + a ^ 2) ^ 5)

/-- The sum of `g` of the distance over the pairs of electrons, with each pair counted once. -/
noncomputable def pairSum {N : ℕ} (g : ℝ → ℝ) (x : Fin N → Space) : ℝ :=
  ∑ i, ∑ j ∈ Finset.Iio i, g ‖x i - x j‖

noncomputable def nuclei : List (ℝ × Space) :=
  [(6, !₂[-1.017, -0.196, 0]), (4, !₂[0.94, -1.359, 0]), (2, !₂[1.174, 1.673, 0]),
   (1, !₂[-0.006, 3.266, 0])]

noncomputable def quantity : ℝ :=
  (molecule 7 4 nuclei).singularMean fun a => pairSum (spike a)

def Claim (bound : ℝ) : Prop :=
  bound ≤ quantity
```

## Numerical facts

These assertions were checked in ball arithmetic. The proof assumes them, as the proposition `Facts` about exact real numbers, with their definitions in the namespace `Numerics`. A body of `...` stands for an array in the certificate.

```python
# Left out here: 63 repetitive lines, which define qm_gauss_derivative, qm_gauss_coefficient, qm_boys_down, qm_hermite_coulomb, qm_expansion, qm_product, qm_overlap, qm_slopes, qm_triple.

def mr(c: Real, r: Real, d: Real, s: Real) -> Real:
    return abs(c) * s + abs(d) * r + r * s
def cx(A: Nat, k: Nat) -> Nat: ...
def nuZ(A: Nat) -> Real:
    return real(6) if A == 0 else real(4) if A == 1 else real(2) if A == 2 else real(1) if A == 3 else real(0)
def ci(A: Nat, k: Nat) -> Nat:
    return 32768 if k == 2 else ((30734 if k == 0 else 32376) if A == 0 else (34648 if k == 0 else 30050) if A == 1 else (35116 if k == 0 else 36114) if A == 2 else (32756 if k == 0 else 39300) if A == 3 else cx(A, k))
@table(12, 3)
def cX(A: Nat, k: Nat) -> Real:
    return (real(ci(A, k)) - 32768) / 2000
@table(12, 12)
def cD(A: Nat, B: Nat) -> Real:
    return sum((cX(A, k) - cX(B, k)) ** 2 for k in range(3))
Uel = -68.5256

def pcell(P: Real, S: Real, uc: Real, ur: Real, hc: Real, hr: Real, wc: Real, wr: Real, w1c: Real, w1r: Real, w2c: Real, w2r: Real, yc: Real, yr: Real, ysc: Real, ysr: Real, yuc: Real, yur: Real, bc: Real, br: Real, buc: Real, bur: Real, jc: Real, jr: Real, jsc: Real, jsr: Real, juc: Real, jur: Real, pc: Real, pr: Real) -> Real:
    c0 = wc * hc
    r0 = mr(wc, wr, hc, hr)
    c1 = uc * w1c
    r1 = mr(uc, ur, w1c, w1r)
    c2 = c0 - c1
    r2 = r0 + r1
    c3 = uc * wc
    r3 = mr(uc, ur, wc, wr)
    c4 = w2c - S
    r4 = w2r + real(0)
    c5 = yc * yc
    r5 = mr(yc, yr, yc, yr)
    c6 = jc * jc
    r6 = mr(jc, jr, jc, jr)
    c7 = c5 + c6
    r7 = r5 + r6
    c8 = c7 - ysc
    r8 = r7 + ysr
    c9 = c8 - bc
    r9 = r8 + br
    c10 = c9 - juc
    r10 = r9 + jur
    c11 = P + c10
    r11 = real(0) + r10
    c12 = wc * c11
    r12 = mr(wc, wr, c11, r11)
    c13 = real(2) * c12
    r13 =… (the rest is unrolled code or a table)
def sg(m: Nat) -> Real: ...
def ws(j: Nat) -> Real: ...
def kc(c: Nat, m: Nat) -> Real: ...
def oq(c: Nat, m: Nat, j: Nat) -> Real: ...
def wb(j: Nat) -> Real: ...
def wd(c: Nat, j: Nat) -> Real: ...
def mu(c: Nat) -> Real: ...
def spl(k: Nat, t: Nat) -> Real: ...
def sp0(k: Nat) -> Nat: ...
def cJ(c: Nat, A: Nat, t: Nat) -> Real: ...
def cM(c: Nat, A: Nat, t: Nat) -> Real: ...
def ww(c: Nat, j: Nat) -> Real:
    return 0 if c < 2 else wd(c, j)
@table(166)
def vb(i: Nat) -> Real:
    return 1 / (sg(i // 26) + (sg(i // 26) + ws(i % 26))) if i < 156 else wb(i - 156)
@table(9, 166)
def vw(c: Nat, i: Nat) -> Real:
    return (kc(c, i // 26) * oq(c, i // 26, i % 26) / sqrt(sg(i // 26) + (sg(i // 26) + ws(i % 26))) ** 3 if i < 156 else ww(c, i - 156)) / 0.9998
def vc(i: Nat) -> Nat:
    return i % 26 % 12 if i < 156 else 0
def zp(A: Nat) -> Real:
    return 5.95 if A == 0 else 5
@table(9, 12, 16385)
def chi(c: Nat, A: Nat, k: Nat) -> Real:
    return sqrt(sum(spl(k, t) * cM(c, A, sp0(k) + t) for t in range(4))) if A < 2 and k < 10000 else 0
@table(9, 12, 16385)
def jj(c: Nat, A: Nat, k: Nat) -> Real:
    return sum(spl(k, t) * cJ(c, A, sp0(k) + t) - (spl(k, t + 4) * cM(c, A, sp0(k) + t) / 2 if A < 2 else 0) for t in range(4)) if k < 10000 else 0
@table(16385, 166)
def ve(k: Nat, i: Nat) -> Real:
    return exp(-vb(i) * (real(k) / 2000) ** 2)
def rnum(c: Nat, A: Nat, k: Nat) -> Real:
    x = (chi(c, A, k) + chi(c, A, k + 1)) / 2
    r = abs(chi(c, A, k + 1) - chi(c, A, k)) / 2
    return 2 * (1.001 * nuZ(A) + max(jj(c, A, k), jj(c, A, k + 1)) - zp(A) * (x * x - mr(x, r, x, r)))
@table(9, 12, 4, 16385)
def rb(c: Nat, A: Nat, q: Nat, k: Nat) -> Real:
    return (2.002 * nuZ(A) / 8.192 - 2 * sum(min(0, vw(c, i) * ve(16384, i)) if vc(i) == A else 0 for i in range(166)) if q == 0 else 0) if 16384 <= k else (
        max(rnum(c, A, k) / (real(k) / 2000) if 0 < k else rnum(c, A, k) * 2000, rnum(c, A, k) / ((real(k) + 1) / 2000))
        + (2000 * (chi(c, A, k + 1) - chi(c, A, k))) ** 2 + zp(A) ** 2 / 4 * max(chi(c, A, k) ** 2, chi(c, A, k + 1) ** 2) + 2000 * (jj(c, A, k + 1) - jj(c, A, k))
        - 2 * sum(min(vw(c, i) * ve(k + 1, i), vw(c, i) * ve(k, i)) if vc(i) == A else 0 for i in range(166)) if q == 0 else
        max(chi(c, A, k) ** 2, chi(c, A, k + 1) ** 2) if q == 1 else
        max(jj(c, A, k) + chi(c, A, k) * (2000 * (chi(c, A, k + 1) - chi(c, A, k))), jj(c, A, k + 1) + chi(c, A, k + 1) * (2000 * (chi(c, A, k + 1) - chi(c, A, k)))) if q == 2 else
        -min(jj(c, A, k) + chi(c, A, k) * (2000 * (chi(c, A, k + 1) - chi(c, A, k))), jj(c, A, k + 1) + chi(c, A, k + 1) * (2000 * (chi(c, A, k + 1) - chi(c, A, k)))))
def rmx(c: Nat, A: Nat, q: Nat, l: Nat, k: Nat) -> Real:
    return rb(c, A, q, min(k, 16384)) if l == 0 else max(rmx(c, A, q, l - 1, 2 * k), rmx(c, A, q, l - 1, 2 * k + 1))
def rdl(c: Nat, A: Nat, q: Nat, l: Nat, k: Nat) -> Real:
    return max(max(max(max(rmx(c, A, q, l, k - 2), rmx(c, A, q, l, k - 1)), rmx(c, A, q, l, k)), rmx(c, A, q, l, k + 1)), rmx(c, A, q, l, k + 2))
def isq(n: Nat, a: Nat, b: Nat) -> Nat:
    return a if b == 0 else isq(n, a + 2 ** (b - 1) if (a + 2 ** (b - 1)) ** 2 <= n else a, b - 1)
def dsq(a: Nat, b: Nat) -> Nat:
    return ((a - b) + (b - a)) * ((a - b) + (b - a))
@table(9, 12, 12, 4, 16387)
def rT(c: Nat, l: Nat, A: Nat, q: Nat, k: Nat) -> Real:
    return rdl(c, A, q, l, k) if (k - 2) * 2 ** l < 16384 else rb(c, A, q, 16384)
def cok(c: Nat, l: Nat, x: Nat, y: Nat, z: Nat) -> Nat:
    @table(12)
    def n(A: Nat) -> Nat:
        return dsq(x, ci(A, 0)) + dsq(y, ci(A, 1)) + dsq(z, ci(A, 2))
    @table(12)
    def K(A: Nat) -> Nat:
        return isq(n(A) // 4 ** l, 0, 18 - l)
    def T(A: Nat, q: Nat) -> Real:
        return rT(c, l, A, q, min(K(A), 16386))
    @table(12)
    def J(A: Nat) -> Real:
        return (T(A, 2) - T(A, 3)) / 2
    @table(12)
    def P(A: Nat) -> Real:
        return J(A) / sqrt(real(n(A)))
    def fin(M: Real) -> Nat:
        b = sqrt(sum(P(A) * (real(x) - ci(A, 0)) for A in range(12)) ** 2 + sum(P(A) * (real(y) - ci(A, 1)) for A in range(12)) ** 2 + sum(P(A) * (real(z) - ci(A, 2)) for A in range(12)) ** 2) + sum(
            (T(A, 2) + T(A, 3)) / 2 + abs(J(A)) * (2 if K(A) < 4 else 7 / real(4 * (K(A) - 1))) for A in range(12))
        return 0 if 0 < M and b * b < M * (-2 * mu(c) - sum(T(A, 0) for A in range(12))) else 1
    return fin(1 - sum(T(A, 1) for A in range(12))) if sum(0 if 0 < n(A) and (K(A) * 2 ** l) ** 2 <= n(A) and n(A) <= ((K(A) + 1) * 2 ** l) ** 2 else 1 for A in range(12)) == 0 else 1
def otree(c: Nat, l: Nat, x: Nat, y: Nat, z: Nat) -> Nat:
    return 0 if cok(c, l, (2 * x + 1) * 2 ** l, (2 * y + 1) * 2 ** l, (2 * z + 1) * 2 ** l) == 0 else 1 if l == 0 else sum(otree(c, l - 1, 2 * x + a, 2 * y + b, 2 * z + d) for a in range(2) for b in range(2) for d in range(2))
assert all(0 < vb(i) for i in range(166))
assert all(16384 <= ci(A, k) and ci(A, k) <= 49152 for A in range(12) for k in range(3))
assert all(rnum(c, A, 0) <= 0 for c in range(9) for A in range(12))
assert all(sum(rb(c, A, 0, 16384) for A in range(12)) <= -2 * mu(c) for c in range(9))
assert all(otree(c, 10, t // 32, t % 32, z + 16) == 0 for t in range(1024) for z in range(16) for c in range(9))

def gw(t: Nat) -> Real: ...
def gb(t: Nat) -> Real: ...
def ua(p: Nat) -> Real: ...
def uc(c: Nat, A: Nat, p: Nat) -> Real: ...
def sov(a: Real, b: Real, d: Real) -> Real:
    return exp(-(a * b / (a + b)) * d) * sqrt(pi / (a + b)) ** 3
def Vw(c: Nat, i: Nat) -> Real:
    return vw(c, i) if i < 166 else -nuZ((i - 166) // 40) * gw((i - 166) % 40)
def Vb(i: Nat) -> Real:
    return vb(i) if i < 166 else gb((i - 166) % 40)
def Vc(i: Nat) -> Nat:
    return vc(i) if i < 166 else (i - 166) // 40
@table(2, 330, 3, 22)
def tP(A: Nat, t: Nat, k: Nat, p: Nat) -> Real:
    return cX(A, k) if t < 4 else (ua(p) * cX(A, k) + Vb(t - 4) * cX(Vc(t - 4), k)) / (ua(p) + Vb(t - 4))
@table(330, 22)
def ta(t: Nat, p: Nat) -> Real:
    return ua(p) if t < 4 else ua(p) + Vb(t - 4)
def tl(t: Nat, k: Nat) -> Nat:
    return 2 if t == k + 1 and t < 4 else 0
@table(9, 2, 330, 22)
def tc(c: Nat, A: Nat, t: Nat, p: Nat) -> Real:
    return uc(c, A, p) * ((3 * ua(p) - mu(c) if t == 0 else -2 * ua(p) ** 2) if t < 4 else Vw(c, t - 4) * exp(-(ua(p) * Vb(t - 4) / (ua(p) + Vb(t - 4))) * cD(A, Vc(t - 4))))
def tov(A: Nat, t: Nat, p: Nat, B: Nat, s: Nat, q: Nat) -> Real:
    return sov(ta(t, p), ta(s, q), sum((tP(A, t, k, p) - tP(B, s, k, q)) ** 2 for k in range(3))) if 4 <= t and 4 <= s else prod(qm_overlap(ta(t, p), tP(A, t, k, p), tl(t, k), ta(s, q), tP(B, s, k, q), tl(s, k)) for k in range(3))
@table(9, 2)
def rn(c: Nat, A: Nat) -> Real:
    return sum(tc(c, A, t // 22, t % 22) * (tov(A, t // 22, t % 22, A, t // 22, t % 22) * tc(c, A, t // 22, t % 22) + 2 * sum(tov(A, t // 22, t % 22, A, s // 22, s % 22) * tc(c, A, s // 22, s % 22) for s in range(t))) for t in range(7260))
def ru(c: Nat, A: Nat, B: Nat) -> Real:
    return sum(tc(c, A, t // 22, t % 22) * tov(A, t // 22, t % 22, B, 0, q) * uc(c, B, q) for t in range(7260) for q in range(22))
assert all(0 < ua(p) for p in range(22))
assert all(0 < gb(t) and 0 <= gw(t) for t in range(40))
assert all(psd(2, lambda A, B: -ru(c, A, B) - (1 if A == B else 0)) for c in range(9))

def sc(c: Nat) -> Real: ...
@table(1000001)
def ms(i: Nat) -> Real:
    return 0 if i == 0 else 0.00000001 * exp(real(i) / 20000)
@table(1000001)
def gv(i: Nat) -> Real:
    return sum(gw(t) * exp(-gb(t) * ms(i) ** 2) for t in range(40))
@table(9, 6)
def kw(c: Nat, m: Nat) -> Real:
    return kc(c, m) / sqrt(sg(m) + sg(m)) ** 3
@table(6)
def kb(m: Nat) -> Real:
    return 1 / (sg(m) + sg(m))
def Kf(c: Nat, r: Real) -> Real:
    return sum(kw(c, m) * exp(-kb(m) * r ** 2) for m in range(6))
def Wf(c: Nat, r: Real) -> Real:
    return sum(ww(c, m) * exp(-wb(m) * r ** 2) for m in range(10))
def Dm(c: Nat, m: Nat) -> Real:
    return sum(oq(c, m, i) * (exp(-cD(i % 12, j % 12) / ((sg(m) + ws(i)) + (sg(m) + ws(j)))) / sqrt((sg(m) + ws(i)) + (sg(m) + ws(j))) ** 3) * oq(c, m, j) for i in range(26) for j in range(26))
@table(9, 8)
def Lb(c: Nat, N: Nat) -> Real:
    return real(N) * (0.9998 * mu(c) - 0.0013 - Kf(c, 0) / 2) - 2 * 0.9998 * sum(rn(c, A) for A in range(2)) - sum(kc(c, m) * Dm(c, m) for m in range(6)) / 2
assert all(0 < sg(m) and all(0 <= kc(c, m) for c in range(9)) for m in range(6))
assert all(0 <= ws(j) for j in range(26))
assert all(0 < wb(m) and all(0 <= ww(c, m) for c in range(9)) for m in range(10))
assert 10000 <= ms(1000000)
assert all(gv(i) * ms(i + 1) <= 1.001 for i in range(1000000))
assert 2 * sum(gw(t) / gb(t) for t in range(40)) <= 1.001 * ms(1000000)
assert all(ms(i + 1) <= 0.0000019 or (0 < i and 1 / ms(i) <= 0.9998 * gv(i + 1) + 0.0000019 / ms(i + 1) ** 2 + 0.0001) for i in range(1000000))
assert all(0 <= sc(c) and sc(c) <= 2 and 2 * sum(kw(c, m) / kb(m) for m in range(6)) <= 1 * ms(1000000) and 2 * sum(ww(c, m) / wb(m) for m in range(10)) <= 2 * ms(1000000)
    and all(Kf(c, ms(5 * i)) * ms(5 * (i + 1)) <= 1 and Wf(c, ms(5 * i)) * (ms(5 * (i + 1)) + sc(c) / 2) <= 2 for i in range(200000)) for c in range(9))
assert all(show(Lb(c, 7 if c == 0 else 5) - Uel) < 100 for c in range(7))

def oc(k: Nat) -> Real: ...
def bs(i: Nat, t: Nat) -> Real: ...
def bs0(i: Nat) -> Nat: ...
def bv(j: Nat, t: Nat) -> Real: ...
def bv0(j: Nat) -> Nat: ...
def cy(q: Nat, a: Nat, b: Nat) -> Real: ...
def Pe(i: Nat) -> Real: ...
def cn(i: Nat) -> Nat: ...
def Lam() -> Real: ...
def Ptl() -> Real: ...
@table(3, 3842, 1025)
def kn(q: Nat, i: Nat, j: Nat) -> Real:
    return sum(bs(i, a) * sum(bv(j, b) * cy(q, bs0(i) + a, bv0(j) + b) for b in range(4)) for a in range(4)) if i < 3840 and j < 1026 else 0
def ot(f: Real, n: Nat, k: Nat, u: Real) -> Real:
    return f * oc(k) * max(0, (real(k) + 1) / 32 - u) ** n
def olo(f: Real, n: Nat, j: Nat) -> Real:
    return sum(min(ot(f, n, k, (real(j) + 1) / 2048), ot(f, n, k, real(j) / 2048)) for k in range(16))
def ohi(f: Real, n: Nat, j: Nat) -> Real:
    return sum(max(ot(f, n, k, (real(j) + 1) / 2048), ot(f, n, k, real(j) / 2048)) for k in range(16))
def omi(f: Real, n: Nat, j: Nat) -> Real:
    return (olo(f, n, j) + ohi(f, n, j)) / 2
def ora(f: Real, n: Nat, j: Nat) -> Real:
    return (ohi(f, n, j) - olo(f, n, j)) / 2
def fac(n: Nat) -> Real:
    return real(1) if n == 3 else -real(3) if n == 2 else real(6)
@table(4, 1024)
def oM(n: Nat, j: Nat) -> Real:
    return omi(fac(n), n, j)
@table(4, 1024)
def oR(n: Nat, j: Nat) -> Real:
    return ora(fac(n), n, j)
@table(1024)
def Sl(j: Nat) -> Real:
    return Lam() * (1 - (real(j) + 1) / 2048 * Kf(0, real(j) / 2048))
def thr(j: Nat) -> Real:
    return 0.5 if j == 0 else 0.000001
def kS(q: Nat, i: Nat, j: Nat) -> Real:
    return 2048 * (kn(q, i + 1, j) - kn(q, i, j))
def kU(q: Nat, i: Nat, j: Nat) -> Real:
    return 2048 * (kn(q, i, j + 1) - kn(q, i, j))
def ptest(P: Real, i: Nat, j: Nat, pc: Real, pr: Real) -> Real:
    def c(q: Nat) -> Real:
        return (kn(q, i, j) + kn(q, i + 1, j)) / 2 + 1 / 4096 * ((kU(q, i, j) + kU(q, i + 1, j)) / 2)
    def r(q: Nat) -> Real:
        return abs(kn(q, i + 1, j) - kn(q, i, j)) / 2 + mr(1 / 4096, 1 / 4096, (kU(q, i, j) + kU(q, i + 1, j)) / 2, abs(kU(q, i + 1, j) - kU(q, i, j)) / 2)
    def a(q: Nat) -> Real:
        return (kS(q, i, j) + kS(q, i, j + 1)) / 2
    def b(q: Nat) -> Real:
        return abs(kS(q, i, j + 1) - kS(q, i, j)) / 2
    def d(q: Nat) -> Real:
        return (kU(q, i, j) + kU(q, i + 1, j)) / 2
    def e(q: Nat) -> Real:
        return abs(kU(q, i + 1, j) - kU(q, i, j)) / 2
    return pcell(P, Sl(j), (real(j) + 0.5) / 2048, 1 / 4096, 1 - thr(j), thr(j), oM(3, j), oR(3, j), oM(2, j), oR(2, j), oM(1, j), oR(1, j),
        c(0), r(0), a(0), b(0), d(0), e(0), c(1), r(1), d(1), e(1), c(2), r(2), a(2), b(2), d(2), e(2), pc, pr)
def plo(i: Nat, j: Nat) -> Real:
    return real(j) / (real(i) + 1)
def phi(i: Nat, j: Nat) -> Real:
    return (real(j) + 1) / real(i) if j < i else 1
def pst(i: Nat, j: Nat) -> Real:
    return (phi(i, j) - plo(i, j)) / (real(2048 // (i + 1)) + 1)
def hbd(L: Real) -> Real:
    return 4 * L / (L ** 2 - 1 / 4)
def cni(i: Nat) -> Nat:
    return cn(i) % 9 if i < 3840 else 1
def Pn(A: Nat, s: Real) -> Real:
    return sum((nuZ(A) - 6) * (4 / s) if B == A else nuZ(B) * hbd(2 * sqrt(cD(A, B)) - s) for B in range(4))
assert 0 <= Lam()
assert 1 <= olo(1, 3, 0) and all(0 <= olo(1, 3, j) for j in range(1024))
assert all(A == B or 1.875 <= sqrt(cD(A, B)) for A in range(4) for B in range(4))
assert all(cni(i) < 2 or (real(i) + 1) / 2048 <= sc(cni(i)) for i in range(3840))
assert all(Pn(A, (real(i) + 1) / 2048) - Lb(cni(i) if A == 0 else 1, 5) + Uel <= Pe(i) for i in range(3840) for A in range(4))
assert all(sum(nuZ(B) * hbd(max(1.875, sqrt(cD(A, B)))) for B in range(4)) - Lb(1, 5) + Uel <= Ptl() for A in range(4))
assert all(pcell(Ptl(), Sl(j), (real(j) + 0.5) / 2048, 1 / 4096, 1 - thr(j), thr(j), oM(3, j), oR(3, j), oM(2, j), oR(2, j), oM(1, j), oR(1, j), 0, 0, 0, 0, 0, 0, 0, 0, 0, 0, 0, 0, 0, 0, 0, 0, 0, 0) <= 0 for j in range(1024))
assert all(ptest(Pe(i), i, j, plo(i, j) + (real(m) + 0.5) * pst(i, j), abs(pst(i, j)) / 2) <= 0 for i in range(3840) for j in range(min(i + 1, 1024)) for m in range(2048 // (i + 1) + 1))

def ha(p: Nat) -> Real: ...
def hx(p: Nat, k: Nat) -> Real: ...
def hc(s: Nat, i: Nat, p: Nat) -> Real: ...
@table(57, 57)
def hS(p: Nat, q: Nat) -> Real:
    return sov(ha(p), ha(q), sum((hx(p, k) - hx(q, k)) ** 2 for k in range(3)))
@table(57, 57)
def hK(p: Nat, q: Nat) -> Real:
    return prod(qm_product(ha(p), hx(p, k), 0, ha(q), hx(q, k), 0, 0) for k in range(3))
@table(57, 57, 3)
def hQ(p: Nat, q: Nat, k: Nat) -> Real:
    return (ha(p) * hx(p, k) + ha(q) * hx(q, k)) / (ha(p) + ha(q))
def hH(p: Nat, q: Nat) -> Real:
    return sum(prod(qm_slopes(ha(p), hx(p, j), 0, ha(q), hx(q, j), 0) if j == k else qm_overlap(ha(p), hx(p, j), 0, ha(q), hx(q, j), 0) for j in range(3)) / 2 for k in range(3)) + sum(
        -nuZ(A) * (2 * pi / (ha(p) + ha(q)) * (hK(p, q) * qm_hermite_coulomb(ha(p) + ha(q), 0, 0, 0, hQ(p, q, 0) - cX(A, 0), hQ(p, q, 1) - cX(A, 1), hQ(p, q, 2) - cX(A, 2)))) for A in range(4))
def hG(p: Nat, q: Nat, r: Nat, s: Nat) -> Real:
    a = ha(p) + ha(q)
    b = ha(r) + ha(s)
    return 2 * pi ** 2 * sqrt(pi / (a + b)) / (a * b) * (hK(p, q) * (hK(r, s) * qm_hermite_coulomb(a * b / (a + b), 0, 0, 0, hQ(p, q, 0) - hQ(r, s, 0), hQ(p, q, 1) - hQ(r, s, 1), hQ(p, q, 2) - hQ(r, s, 2))))
@table(2, 4, 4)
def hW(s: Nat, i: Nat, j: Nat) -> Real:
    return sum(hc(s, j, p) * sum(hS(p, q) * hc(s, i, q) for q in range(57)) for p in range(57)) - sum(hW(s, k, j) * hW(s, k, i) / hW(s, k, k) for k in range(i))
@table(2, 4, 57)
def hU(s: Nat, i: Nat, p: Nat) -> Real:
    return (hc(s, i, p) - sum(hW(s, k, i) / sqrt(hW(s, k, k)) * hU(s, k, p) for k in range(i))) / sqrt(hW(s, i, i))
@table(2, 57, 57)
def hD(s: Nat, p: Nat, q: Nat) -> Real:
    return sum(hU(s, i, p) * hU(s, i, q) for i in range(4 - s))
assert all(0 < ha(p) for p in range(57))
assert all(0 < hW(s, i, i) for s in range(2) for i in range(4))
assert sum((hD(0, p, q) + hD(1, p, q)) * hH(p, q) for p in range(57) for q in range(57)) + sum(((hD(0, p, q) + hD(1, p, q)) * (hD(0, r, s) + hD(1, r, s)) - hD(0, p, s) * hD(0, q, r) - hD(1, p, s) * hD(1, q, r)) * hG(p, q, r, s) for p in range(57) for q in range(57) for r in range(57) for s in range(57)) / 2 < Uel

assert show((Lam() * (Uel - Lb(0, 7)) + 0.00001) / (4 * pi)) < 39.0670
```

The certificate's arrays, by value or by size: ha: 57; hx: 57 × 3; hc: 2 × 4 × 57; cx: 12 × 3; sg = [166.66666666666666, 16.666666666666668, 4.166666666666667, 1.4285714285714286, 0.625, 0.29411764705882354]; ws: 26; wb = [0.01, 0.03, 0.09, 0.27, 0.81, 2.43, 7.29, 21.87, 65.61, 196.83]; sc = [0.0, 0.0, 0.17, 0.27, 0.37, 0.48, 0.62, 0.8, 1.1]; gw: 40; gb: 40; sp0: 10001; spl: 10001 × 8; ua: 22; cJ: 9 × 12 × 23; cM: 9 × 2 × 23; kc: 9 × 6; oq: 9 × 6 × 26; wd: 9 × 10; mu: 9; uc: 9 × 2 × 22; bs0: 3841; bs: 3841 × 4; bv0: 1025; bv: 1025 × 4; oc: 16; cy: 3 × 22 × 11; Pe: 3840; cn: 3840; Lam = 72.25886075826905; Ptl = 22.97745374945024.

The calls to `show` printed:

```text
[-6.793919162275574685772028 +/- 7.53e-13]
[2.182194247553826314811598 +/- 9.43e-13]
[18.16110766569929891797730 +/- 1.06e-12]
[16.15441012294433904827873 +/- 1.03e-12]
[14.67429323728801155921064 +/- 9.94e-13]
[13.40292068543893879220552 +/- 9.96e-13]
[12.16201933028089214941514 +/- 9.86e-13]
[39.06624146424965004012475 +/- 4.33e-12]
```

## Proof

Comments that start with `-->` or `/->` are Lean's own output: what is new in the first goal and its hypotheses before the next tactic, apart from very long entries. In them, … is a subterm that hasn't changed since that goal or hypothesis was last shown.

```lean
-- Left out here: 1351 repetitive declarations (Config, unit, unitOf, …, groundValue_mem_of_tilt).
section
noncomputable section
open QM Numerics Finset Filter Topology
namespace W
def Near (x c r : ℝ) : Prop := |x - c| ≤ r
section
variable {x y c d r s : ℝ}
lemma Near.const (x : ℝ) : Near x x 0 := by simp [Near]
lemma Near.le (h : Near x c r) : x ≤ c + r := by have := abs_le.1 h; linarith
lemma Near.ge (h : Near x c r) : c - r ≤ x := by have := abs_le.1 h; linarith
lemma Near.mk (h : c - r ≤ x) (g : x ≤ c + r) : Near x c r := abs_le.2 ⟨by linarith, by linarith⟩
lemma Near.add (h : Near x c r) (g : Near y d s) : Near (x+y) (c+d) (r+s) :=
  .mk (by linarith [h.ge, g.ge]) (by linarith [h.le, g.le])
lemma Near.sub (h : Near x c r) (g : Near y d s) : Near (x-y) (c-d) (r+s) :=
  .mk (by linarith [h.ge, g.le]) (by linarith [h.le, g.ge])
lemma Near.mul (h : Near x c r) (g : Near y d s) : Near (x*y) (c*d) (mr c r d s) := by
  unfold Near mr at *
  --> h : |x - c| ≤ r;  g : |y - d| ≤ s  ⊢ |x * y - c * d| ≤ |c| * s + |d| * r + r * s
  rw [show x*y-c*d = c*(y-d)+d*(x-c)+(x-c)*(y-d) by ring]
  --> ⊢ |c * (y - d) + d * (x - c) + (x - c) * (y - d)| ≤ |c| * s + |d| * r + r * s
  refine (abs_add_three _ _ _).trans ?_
  --> ⊢ |c * (y - d)| + |d * (x - c)| + |(x - c) * (y - d)| ≤ |c| * s + |d| * r + r * s
  simp only [abs_mul]
  --> ⊢ |c| * |y - d| + |d| * |x - c| + |x - c| * |y - d| ≤ |c| * s + |d| * r + r * s
  have := (abs_nonneg _).trans h
  --> this : 0 ≤ r
  gcongr
lemma Near.smul (h : Near x c r) (y : ℝ) : Near (y*x) (y*c) (|y| * r) := by
  simpa [mr] using (Near.const y).mul h
lemma Near.lin (a b : ℝ) (h : 0 ≤ x ∧ x ≤ 1) : Near (a + (b-a)*x) ((a+b)/2) (|b-a|/2) := by
  have := (Near.const a).add ((Near.mk (x:=x) (c:=1/2) (r:=1/2) (by linarith) (by linarith)).smul (b-a))
  --> this : Near (a + (b - a) * x) (a + (b - a) * (1 / 2)) (0 + |b - a| * (1 / 2))
  convert this using 1 <;> ring
end
def PL (n : ℕ) (v : ℕ → ℝ) (x : ℝ) : ℝ := ∑ k ∈ range n, (v k - v (k+1)) * max 0 (min 1 (k + 1 - x))
lemma PL_eq {n : ℕ} {v : ℕ → ℝ} (hv : ∀ k, n ≤ k → v k = 0) {k : ℕ} {x : ℝ} (h : k ≤ x) (g : x ≤ k+1) :
    PL n v x = v k + (v (k+1) - v k) * (x-k) := by
  have key : ∀ m, PL m v x = if m ≤ k then 0 else v k + (v (k+1) - v k) * (x-k) - v m := by
    intro m
    --> m : ℕ
    induction m with
    --> ⊢ PL 0 v x = if 0 ≤ k then 0 else v k + (v (k + 1) - v k) * (x - ↑k) - v 0
    | zero => simp [PL]
    | succ m ih =>
      --> ih : PL m v x = if m ≤ k then 0 else v k + (v (k + 1) - v k) * (x - ↑k) - v m
      --> ⊢ PL (m + 1) v x = if m + 1 ≤ k then 0 else v k + (v (k + 1) - v k) * (x - ↑k) - v (m + 1)
      unfold PL at *
      --> ih : ∑ k ∈ range m, (v k - v (k + 1)) * max 0 (min 1 (↑k + 1 - x)) = …
      --> ⊢ ∑ k ∈ range (m + 1), (v k - v (k + 1)) * max 0 (min 1 (↑k + 1 - x)) = …
      rw [sum_range_succ, ih]
      --> ⊢ (if m ≤ k then 0 else v k + (v (k + 1) - v k) * (x - ↑k) - v m) + (v m - v (m + 1)) * max 0 (min 1 (↑m + 1 - x)) = …
      rcases lt_trichotomy m k with a | a | a
      --> a : m < k
      · have : (m:ℝ)+1 ≤ k := by exact_mod_cast a
        rw [if_pos a.le, if_pos (by omega), max_eq_left (min_le_of_right_le (by linarith))]; /-> ⊢ 0 + (v m - v (m + 1)) * 0 = 0 -/ ring
      --> a : m = k
      · subst a
        --> h : ↑m ≤ x;  g : x ≤ ↑m + 1;  ih : … = if m ≤ m then 0 else v m + (v (m + 1) - v m) * (x - ↑m) - v m
        --> ⊢ (if m ≤ m then 0 else v m + (v (m + 1) - v m) * (x - ↑m) - v m) + … = if m + 1 ≤ m then 0 else v m + (v (m + 1) - v m) * (x - ↑m) - v (m + 1)
        rw [if_pos le_rfl, if_neg (by omega), min_eq_right (by linarith), max_eq_right (by linarith)]; /-> ⊢ 0 + (v m - v (m + 1)) * (↑m + 1 - x) = v m + (v (m + 1) - v m) * (x - ↑m) - v (m + 1) -/ ring
      --> a : k < m
      · have : (k:ℝ)+1 ≤ m := by exact_mod_cast a
        rw [if_neg (by omega), if_neg (by omega), min_eq_left (by linarith), max_eq_right (by linarith)]; /-> ⊢ … + (v m - v (m + 1)) * 1 = … -/ ring
  rw [key]; split_ifs with a
  --> a : n ≤ k  ⊢ 0 = v k + (v (k + 1) - v k) * (x - ↑k)
  · simp [hv k a, hv (k+1) (by omega)]
  --> a : ¬n ≤ k  ⊢ v k + (v (k + 1) - v k) * (x - ↑k) - v n = v k + (v (k + 1) - v k) * (x - ↑k)
  · simp [hv n le_rfl]
def Off (x : ℝ) : Prop := ⌊x⌋₊ < x
lemma Off.pos {x : ℝ} (h : Off x) : 0 < x := lt_of_le_of_lt (by positivity) h
lemma off_of {x : ℝ} (h : 0 ≤ x) (g : ∀ k : ℕ, x ≠ k) : Off x := (Nat.floor_le h).lt_of_ne (g _).symm
lemma frac {x : ℝ} (h : 0 ≤ x) : 0 ≤ x - ⌊x⌋₊ ∧ x - ⌊x⌋₊ ≤ 1 :=
  ⟨by linarith [Nat.floor_le h], by linarith [Nat.lt_floor_add_one x]⟩
lemma Off.ev {f : ℝ → ℝ} {d : ℝ} (h : Off (f 0)) (g : HasDerivAt f d 0) :
    ∀ᶠ t in 𝓝 0, ⌊f 0⌋₊ ≤ f t ∧ f t ≤ ⌊f 0⌋₊ + 1 :=
  g.continuousAt.eventually (Icc_mem_nhds h (Nat.lt_floor_add_one _))
def nv (y : Space) : Space := ‖y‖⁻¹ • y
lemma nv_le (y : Space) : ‖nv y‖ ≤ 1 := by simp [nv, norm_smul]; exact inv_mul_le_one
lemma nv_norm {y : Space} (h : y ≠ 0) : ‖nv y‖ = 1 := by simp [nv, norm_smul, h]
lemma nv_self {y : Space} (h : y ≠ 0) : inner ℝ (nv y) (nv y) = 1 := by simp [nv_norm h]
lemma nv_inner (x y : Space) : inner ℝ (nv x) (nv y) = (‖x‖^2+‖y‖^2-‖x-y‖^2)/(2*‖x‖*‖y‖) := by
  rw [norm_sub_sq_real]; simp only [nv, real_inner_smul_left, real_inner_smul_right]; /-> ⊢ ‖y‖⁻¹ * (‖x‖⁻¹ * inner ℝ x y) = (‖x‖ ^ 2 + ‖y‖ ^ 2 - (‖x‖ ^ 2 - 2 * inner ℝ x y + ‖y‖ ^ 2)) / (2 * ‖x‖ * ‖y‖) -/ ring
lemma d_norm {y : Space} (h : y ≠ 0) (v : Space) : HasDerivAt (fun t : ℝ => ‖y + t • v‖) (inner ℝ (nv y) v) 0 := by
  have := ((((hasDerivAt_id' (0:ℝ)).smul_const v).const_add y).norm_sq).sqrt (by simpa)
  simp only [Real.sqrt_sq (norm_nonneg _), zero_smul, add_zero, one_smul] at this
  refine this.congr_deriv ?_
  simp only [nv, real_inner_smul_left]; ring
lemma sum_unit (v : Space) : ∑ k, v k • unit k = v := by
  ext k; simp [QM.unit, Pi.single_apply]
lemma inn (x y : Space) : inner ℝ x y = ∑ k, x k * y k := by simp [PiLp.inner_apply, mul_comm]
lemma nsq (x : Space) : ‖x‖^2 = ∑ k, x k ^2 := EuclideanSpace.real_norm_sq_eq x
section
variable {E : Type} [NormedAddCommGroup E] [NormedSpace ℝ E]
def gr (s : Slice Space E) (f : E → ℝ) (x : E) : Space := .toLp 2 fun k => pd (s.embed (unit k)) f x
lemma pd_gr (s : Slice Space E) (f : E → ℝ) (x : E) (v : Space) : pd (s.embed v) f x = inner ℝ (gr s f x) v := by
  conv_lhs => rw [← sum_unit v]
  --> ⊢ pd (s.embed (∑ k, v.ofLp k • unit k)) f x = inner ℝ (gr s f x) v
  simp [pd, inn, gr, mul_comm]
variable [FiniteDimensional ℝ E] [MeasureSpace E] [BorelSpace E] [(volume : Measure E).IsAddHaarMeasure]
def Z0 (f : E → ℝ) : Prop := Integrable f ∧ ∫ x, f x = 0
variable {f g h : E → ℝ}
lemma Z0.add (a : Z0 f) (b : Z0 g) : Z0 fun x => f x + g x := ⟨a.1.add b.1, by rw [integral_add a.1 b.1, a.2, b.2]; /-> ⊢ 0 + 0 = 0 -/ simp⟩
lemma Z0.mul (a : Z0 f) (c : ℝ) : Z0 fun x => c * f x := ⟨a.1.const_mul c, by rw [integral_const_mul, a.2]; /-> ⊢ c * 0 = 0 -/ simp⟩
lemma Z0.congr (a : Z0 f) (b : ∀ᵐ x, f x = g x) : Z0 g := ⟨a.1.congr b, (integral_congr_ae b).symm.trans a.2⟩
lemma Z0.sum {f : ℕ → E → ℝ} (s : Finset ℕ) (a : ∀ i, Z0 (f i)) : Z0 fun x => ∑ i ∈ s, f i x :=
  ⟨integrable_finsetSum _ fun i _ => (a i).1, by rw [integral_finsetSum _ fun i _ => (a i).1]; /-> ⊢ ∑ i ∈ s, ∫ (a : E), f i a = 0 -/ simp [(a _).2]⟩
lemma Z0.le (a : Z0 h) (b : Integrable f) (c : Integrable g) (d : ∀ᵐ x, f x ≤ g x + h x) : ∫ x, f x ≤ ∫ x, g x := by
  have := integral_mono_ae (g := fun x => g x + h x) b (c.add a.1) d
  --> this : ∫ (x : E), f x ≤ ∫ (x : E), g x + h x
  rwa [integral_add c a.1, a.2, add_zero] at this
lemma slice_ne (s : Slice Space E) (R : Space) : ∀ᵐ x, s.get x - R ≠ 0 := by
  filter_upwards [ae_line_misses s.get (fun y => ⟨_, s.get_embed y⟩) R 0] with x h
  --> x : E;  h : ∀ (t : ℝ), s.get (x + t • 0) ≠ R
  simpa [sub_eq_zero] using h 0
lemma div0 (s : Slice Space E) (R : Space) (hf : Trial f) :
    Z0 fun x => pd (s.embed (nv (s.get x - R))) f x + 2 / ‖s.get x - R‖ * f x := by
  have ho : Onto fun x => s.get x - R := ⟨s.get, -R, .inr fun y => ⟨_, s.get_embed y⟩, fun x => sub_eq_add_neg _ _⟩
  have hw : Weight fun x => 2 / ‖s.get x - R‖ := by
    exact Weight.comp (f := fun y : Space => 2 / ‖y‖) (by fun_prop) ho
  have hs k : Slow fun x => nv (s.get x - R) k :=
    .of_bounded (by unfold nv; fun_prop) 1 fun x => (PiLp.norm_apply_le _ k).trans (nv_le _)
  have key := by_parts_singular (fun k => s.embed (unit k)) {()} (fun _ x => s.get x - R)
    (fun _ _ => ⟨ho, slice_ne s R⟩) hs hw hf (by
      --> ⊢ ∀ (x : E), (∀ j ∈ {()}, s.get x - R ≠ 0) → (∀ (a : Fin 3), ContDiffAt ℝ 1 (fun x => (nv (s.get x - R)).ofLp a) x) ∧ ∑ a, pd (s.embed (unit a)) (fun x => (nv (s.get x - R)).ofLp a) x = 2 / ‖s.get x - R‖
      intro x hx
      --> x : E;  hx : ∀ j ∈ {()}, s.get x - R ≠ 0
      have hx := hx () (by simp)
      --> hx : s.get x - R ≠ 0
      have hn := norm_ne_zero_iff.2 hx
      --> hn : ‖s.get x - R‖ ≠ 0
      have c k : ContDiffAt ℝ 1 (fun x => nv (s.get x - R) k) x :=
        ((ContDiffAt.norm ℝ (f := fun x => s.get x - R) (by fun_prop) hx).inv hn).mul (g := fun x => (s.get x - R) k) (by fun_prop)
      refine ⟨c, ?_⟩
      --> ⊢ ∑ a, pd (s.embed (unit a)) (fun x => (nv (s.get x - R)).ofLp a) x = 2 / ‖s.get x - R‖
      have e k : pd (s.embed (unit k)) (fun x => nv (s.get x - R) k) x = 1/‖s.get x - R‖ - (s.get x - R) k^2/‖s.get x - R‖^3 := by
        apply pd_of_line ((c k).differentiableAt one_ne_zero)
        --> ⊢ HasDerivAt (fun t => (nv (s.get (x + t • s.embed (unit k)) - R)).ofLp k) (1 / ‖s.get x - R‖ - …) 0
        simp only [map_add, map_smul, s.get_embed, add_sub_right_comm]
        --> ⊢ HasDerivAt (fun t => (nv (s.get x - R + t • unit k)).ofLp k) … 0
        generalize s.get x - R = y at *
        --> y : Space;  hx✝ : ∀ j ∈ {()}, y ≠ 0;  hx : y ≠ 0;  hn : ‖y‖ ≠ 0
        --> ⊢ HasDerivAt (fun t => (nv (y + t • unit k)).ofLp k) (1 / ‖y‖ - y.ofLp k ^ 2 / ‖y‖ ^ 3) 0
        have := ((d_norm hx (unit k)).fun_inv (by simpa)).fun_mul ((hasDerivAt_id' (0:ℝ)).const_add (y k))
        --> this : HasDerivAt (fun i => ‖y + i • unit k‖⁻¹ * (y.ofLp k + i)) (-inner ℝ (nv y) (unit k) / ‖y + 0 • unit k‖ ^ 2 * (y.ofLp k + 0) + ‖y + 0 • unit k‖⁻¹ * 1) 0
        refine (this.congr_deriv ?_).congr_of_eventuallyEq (.of_forall fun t => ?_)
        --> ⊢ -inner ℝ (nv y) (unit k) / ‖y + 0 • unit k‖ ^ 2 * (y.ofLp k + 0) + ‖y + 0 • unit k‖⁻¹ * 1 = 1 / ‖y‖ - y.ofLp k ^ 2 / ‖y‖ ^ 3
        · simp [nv, inn, QM.unit]; /-> ⊢ -(‖y‖⁻¹ * y.ofLp k) / ‖y‖ ^ 2 * y.ofLp k + ‖y‖⁻¹ = ‖y‖⁻¹ - y.ofLp k ^ 2 / ‖y‖ ^ 3 -/ ring
        --> t : ℝ  ⊢ (fun t => (nv (y + t • unit k)).ofLp k) t = (fun i => ‖y + i • unit k‖⁻¹ * (y.ofLp k + i)) t
        · simp [nv, QM.unit]
          --> ⊢ ‖y + t • EuclideanSpace.single k 1‖⁻¹ * y.ofLp k + ‖y + t • EuclideanSpace.single k 1‖⁻¹ * t = ‖y + t • EuclideanSpace.single k 1‖⁻¹ * (y.ofLp k + t)
          try ring
      simp only [e, sum_sub_distrib, ← sum_div, ← nsq]
      --> ⊢ (∑ i, 1) / ‖s.get x - R‖ - ‖s.get x - R‖ ^ 2 / ‖s.get x - R‖ ^ 3 = 2 / ‖s.get x - R‖
      simp; field_simp; /-> ⊢ 3 - 1 = 2 -/ ring)
  --> key : ∑ a, ∫ (x : E), (nv (s.get x - R)).ofLp a * pd (s.embed (unit a)) f x = -∫ (x : E), 2 / ‖s.get x - R‖ * f x
  have i k : Integrable fun x => nv (s.get x - R) k * pd (s.embed (unit k)) f x := by
    have := hs k
    --> this : Slow fun x => (nv (s.get x - R)).ofLp k
    exact (by intro g hg; fun_prop : ∀ g : E → ℝ, Slow g → Integrable fun x => g x * pd (s.embed (unit k)) f x) _ this
  have i2 := (by intro g hg; fun_prop : ∀ g : E → ℝ, Weight g → Integrable fun x => g x * f x) _ hw
  --> i2 : Integrable (fun x => 2 / ‖s.get x - R‖ * f x) volume
  have e x : pd (s.embed (nv (s.get x - R))) f x = ∑ k, nv (s.get x - R) k * pd (s.embed (unit k)) f x := by
    rw [pd_gr, inn]; /-> ⊢ ∑ k, (gr s f x).ofLp k * (nv (s.get x - R)).ofLp k = … -/ simp [gr, mul_comm]
  simp only [e]
  --> ⊢ Z0 fun x => ∑ x_1, (nv (s.get x - R)).ofLp x_1 * pd (s.embed (unit x_1)) f x + 2 / ‖s.get x - R‖ * f x
  have i1 := integrable_finsetSum univ fun k _ => i k
  --> i1 : Integrable (fun a => ∑ i, (nv (s.get a - R)).ofLp i * pd (s.embed (unit i)) f a) volume
  exact ⟨i1.add i2, by rw [integral_add i1 i2, integral_finsetSum _ fun k _ => i k, key]; /-> ⊢ (-∫ (x : E), 2 / ‖s.get x - R‖ * f x) + ∫ (a : E), 2 / ‖s.get a - R‖ * f a = 0 -/ simp⟩
lemma div1 (s : Slice Space E) (R : Space) {ψ : E → ℝ} (hψ : Test ψ) (hf : Tempered f) :
    Z0 fun x => 2 * f x * ψ x * inner ℝ (gr s ψ x) (nv (s.get x - R)) +
      (inner ℝ (gr s f x) (nv (s.get x - R)) + 2 / ‖s.get x - R‖ * f x) * ψ x ^ 2 := by
  refine (div0 s R (f := fun x => f x * (ψ x * ψ x)) (by fun_prop)).congr ?_
  --> ⊢ ∀ᵐ (x : E), pd (s.embed (nv (s.get x - R))) (fun x => f x * (ψ x * ψ x)) x + 2 / ‖s.get x - R‖ * (f x * (ψ x * ψ x)) = …
  filter_upwards [hf.ae_differentiableAt, hψ.trial.ae_differentiableAt] with x a b
  --> x : E;  a : DifferentiableAt ℝ f x;  b : DifferentiableAt ℝ ψ x
  rw [pd_mul a (b.fun_mul b), pd_mul b b]; simp only [pd_gr]; /-> ⊢ … * (ψ x * ψ x) + f x * (inner ℝ (gr s ψ x) (nv (s.get x - R)) * ψ x + ψ x * inner ℝ (gr s ψ x) (nv (s.get x - R))) + 2 / ‖s.get x - R‖ * (f x * (ψ x * ψ x)) = 2 * f x * ψ x * inner ℝ (gr s ψ x) (nv (s.get x - R)) + (inner ℝ (gr s f x) (nv (s.get x - R)) + 2 / ‖s.get x - R‖ * f x) * ψ x ^ 2 -/ ring
lemma ae_level (hf : ConvexOn ℝ Set.univ f) (hc : Continuous f) (c : ℝ) (h : ∃ x, f x < c) : ∀ᵐ x, f x ≠ c := by
  have := (hf.convex_lt c).addHaar_frontier volume
  --> this : volume (frontier {x | x ∈ Set.univ ∧ f x < c}) = 0
  refine measure_mono_null ?_ this
  --> ⊢ {x | (fun x => f x ≠ c) x}ᶜ ⊆ frontier {x | x ∈ Set.univ ∧ f x < c}
  intro x hx
  --> x : E;  hx : x ∈ {x | (fun x => f x ≠ c) x}ᶜ  ⊢ x ∈ frontier {x | x ∈ Set.univ ∧ f x < c}
  have hx : f x = c := by simpa using hx
  obtain ⟨y, hy⟩ := h
  --> y : E;  hy : f y < c
  refine ⟨?_, fun h => by simpa [hx] using interior_subset h⟩
  --> ⊢ x ∈ closure[PseudoMetricSpace.toUniformSpace.toTopologicalSpace] {x | x ∈ Set.univ ∧ f x < c}
  refine closure_mono ?_ (segment_subset_closure_openSegment (right_mem_segment ℝ y x))
  --> ⊢ openSegment ℝ y x ⊆ {x | x ∈ Set.univ ∧ f x < c}
  rintro z ⟨a, b, ha, hb, e, rfl⟩
  --> a b : ℝ;  ha : 0 < a;  hb : 0 < b;  e : a + b = 1  ⊢ a • y + b • x ∈ {x | x ∈ Set.univ ∧ f x < c}
  refine ⟨trivial, (hf.2 trivial trivial ha.le hb.le e).trans_lt ?_⟩
  --> ⊢ a • f y + b • f x < c
  simp only [smul_eq_mul, hx]
  --> ⊢ a * f y + b * c < c
  obtain rfl : b = 1 - a := by linarith
  --> ⊢ a * f y + (1 - a) * c < c
  nlinarith
lemma ae_off (hf : ConvexOn ℝ Set.univ f) (hc : Continuous f) (H : ℝ) (hH : 0 < H) (h : ∃ x, f x = 0) (p : ∀ᵐ x, 0 < f x) :
    ∀ᵐ x, Off (H * f x) := by
  obtain ⟨y, hy⟩ := h
  --> y : E;  hy : f y = 0
  filter_upwards [p, ae_all_iff.2 fun k : ℕ => ae_level hf hc ((k+1)/H) ⟨y, by rw [hy]; positivity⟩] with x a b
  --> x : E;  a : 0 < f x;  b : ∀ (i : ℕ), f x ≠ (↑i + 1) / H
  refine off_of (by positivity) ?_
  --> ⊢ ∀ (k : ℕ), H * f x ≠ ↑k
  rintro (_|k) e
  --> e : H * f x = ↑0  ⊢ False
  · push_cast at e; /-> e : H * f x = 0 -/ nlinarith
  --> k : ℕ;  e : H * f x = ↑(k + 1)  ⊢ False
  · apply b k; push_cast at e; rw [← e]; /-> e : H * f x = ↑k + 1  ⊢ f x = H * f x / H -/ field_simp
lemma cvx (s : Slice Space E) (R : Space) : ConvexOn ℝ Set.univ fun x => ‖s.get x - R‖ := by
  simpa [Function.comp_def, dist_eq_norm] using (convexOn_univ_dist R).comp_linearMap s.get.toLinearMap
lemma slice_off (s : Slice Space E) (R : Space) (H : ℝ) (hH : 0 < H) : ∀ᵐ x, Off (H * ‖s.get x - R‖) :=
  ae_off (cvx s R) (by fun_prop) H hH ⟨s.embed R, by simp [s.get_embed]⟩ ((slice_ne s R).mono fun _ => norm_pos_iff.2)
end
def pt (f : ℕ → ℝ) : Space := .toLp 2 fun k => f k
lemma pt_sq (f g : ℕ → ℝ) : ‖pt f - pt g‖^2 = ∑ k ∈ range 3, (f k - g k)^2 := by
  rw [nsq, Finset.sum_range]; rfl
def Rc (A : ℕ) : Space := pt (cX A)
lemma Rc_sq (A B) : ‖Rc A - Rc B‖^2 = cD A B := pt_sq _ _
def Vn (y : Space) : ℝ := ∑ A ∈ range 4, nuZ A / ‖y - Rc A‖
lemma nuZ_nn (A) : 0 ≤ nuZ A := by unfold nuZ; /-> ⊢ 0 ≤ if A = 0 then 6 else if A = 1 then 4 else if A = 2 then 2 else if A = 3 then 1 else 0 -/ split_ifs <;> norm_num
lemma Vn_eq (y : Space) : (nuclei.map fun n => n.1 / ‖y - n.2‖).sum = Vn y := by
  have : nuclei = [(6, Rc 0), (4, Rc 1), (2, Rc 2), (1, Rc 3)] := by
    simp only [nuclei, List.cons.injEq, Prod.mk.injEq, true_and, and_true]
    --> ⊢ !₂[-1.017, -0.196, 0] = Rc 0 ∧ !₂[0.94, -1.359, 0] = Rc 1 ∧ !₂[1.174, 1.673, 0] = Rc 2 ∧ !₂[-6e-3, 3.266, 0] = Rc 3
    refine ⟨?_, ?_, ?_, ?_⟩ <;> ext k <;> fin_cases k <;> norm_num [Rc, pt, cX, ci]
  simp [this, Vn, sum_range_succ, nuZ, add_assoc]
@[fun_prop] lemma Vn_w : Weight Vn := by unfold Vn; fun_prop
end W
end
end

-- Module PC
section
noncomputable section
open QM Numerics
namespace W
def Poly (P S u h w w1 w2 y ys yu b bu j js ju p τ : ℝ) : ℝ :=
  let X := w*h-u*w1
  let uw := u*w
  let A0 := u*(w2-S+2*(w*(P+(y*y+j*j-ys-b-ju))))+2*((w1-w*j)*(1-h)-w*(1+j)-u*w1*j)
  let XJ := X+2*(uw*j)
  let Cc := y*XJ-uw*(yu+js)
  let Cd := b*XJ-uw*bu
  let ub := u*b
  let B := 2*(uw*(ub*ub))
  let P0 := A0+p*(8*(w*(6-y))+2*Cc)
  let E1 := A0+B+2*(u*Cd)
  let E2 := 8*(6-y+ub*p)
  let P1 := (1-p*p)*E1+w*p*E2
  (1-τ)*P0+τ*P1+p*p*B*τ*(1-τ)
set_option maxHeartbeats 2000000 in
lemma pcell_le {P S uc ur hc hr wc wr w1c w1r w2c w2r yc yr ysc ysr yuc yur bc br buc bur jc jr jsc jsr juc jur pc pr u h w w1 w2 y ys yu b bu j js ju p τ : ℝ} (H : pcell P S uc ur hc hr wc wr w1c w1r w2c w2r yc yr ysc ysr yuc yur bc br buc bur jc jr jsc jsr juc jur pc pr ≤ 0)
    (nu : Near u uc ur) (nh : Near h hc hr) (nw : Near w wc wr) (nw1 : Near w1 w1c w1r) (nw2 : Near w2 w2c w2r) (ny : Near y yc yr) (nys : Near ys ysc ysr) (nyu : Near yu yuc yur) (nb : Near b bc br) (nbu : Near bu buc bur) (nj : Near j jc jr) (njs : Near js jsc jsr) (nju : Near ju juc jur) (np : Near p pc pr)
    (hw : 0 ≤ w) (p0 : 0 ≤ p) (p1 : p ≤ 1) (t0 : 0 ≤ τ) (t1 : τ ≤ 1) : Poly P S u h w w1 w2 y ys yu b bu j js ju p τ ≤ 0 := by
  unfold pcell at H
  extract_lets -merge c0 r0 c1 r1 c2 r2 c3 r3 c4 r4 c5 r5 c6 r6 c7 r7 c8 r8 c9 r9 c10 r10 c11 r11 c12 r12 c13 r13 c14 r14 c15 r15 c16 r16 c17 r17 c18 r18 c19 r19 c20 r20 c21 r21 c22 r22 c23 r23 c24 r24 c25 r25 c26 r26 c27 r27 c28 r28 c29 r29 c30 r30 c31 r31 c32 r32 c33 r33 c34 r34 c35 r35 c36 r36 c37 r37 c38 r38 c39 r39 c40 r40 c41 r41 c42 r42 c43 r43 c44 r44 c45 r45 c46 r46 c47 r47 c48 r48 c49 r49 c50 r50 c51 r51 c52 r52 c53 r53 c54 r54 c55 r55 c56 r56 c57 r57 c58 r58 c59 r59 c60 r60 c61 r61 c62 r62 c63 r63 at H
  --> c0 r0 c1 r1 c2 r2 c3 r3 c4 r4 c5 r5 c6 r6 c7 r7 c8 r8 c9 r9 c10 r10 c11 r11 c12 r12 c13 r13 c14 r14 c15 r15 c16 r16 c17 r17 c18 r18 c19 r19 c20 r20 c21 r21 c22 r22 c23 r23 c24 r24 c25 r25 c26 r26 c27 r27 c28 r28 c29 r29 c30 r30 c31 r31 c32 r32 c33 r33 c34 r34 c35 r35 c36 r36 c37 r37 c38 r38 c39 r39 c40 r40 c41 r41 c42 r42 c43 r43 c44 r44 c45 r45 c46 r46 c47 r47 c48 r48 c49 r49 c50 r50 c51 r51 c52 r52 c53 r53 c54 r54 c55 r55 c56 r56 c57 r57 c58 r58 c59 r59 c60 r60 c61 r61 c62 r62 c63 r63 : ℝ
  --> H : max (max (c47 + r47) (c63 + r63)) (min (c60 + r60) (max (c51 + r51) (c54 + r54))) ≤ 0
  have n0 : Near _ c0 r0 := Near.mul nw nh
  --> n0 : Near (w * h) c0 r0
  have n1 : Near _ c1 r1 := Near.mul nu nw1
  --> n1 : Near (u * w1) c1 r1
  have n2 : Near _ c2 r2 := Near.sub n0 n1
  --> n2 : Near (w * h - u * w1) c2 r2
  have n3 : Near _ c3 r3 := Near.mul nu nw
  --> n3 : Near (u * w) c3 r3
  have n4 : Near _ c4 r4 := Near.sub nw2 (Near.const S)
  --> n4 : Near (w2 - S) c4 r4
  have n5 : Near _ c5 r5 := Near.mul ny ny
  --> n5 : Near (y * y) c5 r5
  have n6 : Near _ c6 r6 := Near.mul nj nj
  --> n6 : Near (j * j) c6 r6
  have n7 : Near _ c7 r7 := Near.add n5 n6
  --> n7 : Near (y * y + j * j) c7 r7
  have n8 : Near _ c8 r8 := Near.sub n7 nys
  --> n8 : Near (y * y + j * j - ys) c8 r8
  have n9 : Near _ c9 r9 := Near.sub n8 nb
  --> n9 : Near (y * y + j * j - ys - b) c9 r9
  have n10 : Near _ c10 r10 := Near.sub n9 nju
  --> n10 : Near (y * y + j * j - ys - b - ju) c10 r10
  have n11 : Near _ c11 r11 := Near.add (Near.const P) n10
  --> n11 : Near (P + (y * y + j * j - ys - b - ju)) c11 r11
  have n12 : Near _ c12 r12 := Near.mul nw n11
  --> n12 : Near (w * (P + (y * y + j * j - ys - b - ju))) c12 r12
  have n13 : Near _ c13 r13 := Near.mul (Near.const 2) n12
  --> n13 : Near (2 * (w * (P + (y * y + j * j - ys - b - ju)))) c13 r13
  have n14 : Near _ c14 r14 := Near.add n4 n13
  --> n14 : Near (w2 - S + 2 * (w * (P + (y * y + j * j - ys - b - ju)))) c14 r14
  have n15 : Near _ c15 r15 := Near.mul nu n14
  --> n15 : Near (u * (w2 - S + 2 * (w * (P + (y * y + j * j - ys - b - ju))))) c15 r15
  have n16 : Near _ c16 r16 := Near.mul nw nj
  --> n16 : Near (w * j) c16 r16
  have n17 : Near _ c17 r17 := Near.sub nw1 n16
  --> n17 : Near (w1 - w * j) c17 r17
  have n18 : Near _ c18 r18 := Near.sub (Near.const 1) nh
  --> n18 : Near (1 - h) c18 r18
  have n19 : Near _ c19 r19 := Near.mul n17 n18
  --> n19 : Near ((w1 - w * j) * (1 - h)) c19 r19
  have n20 : Near _ c20 r20 := Near.add (Near.const 1) nj
  --> n20 : Near (1 + j) c20 r20
  have n21 : Near _ c21 r21 := Near.mul nw n20
  --> n21 : Near (w * (1 + j)) c21 r21
  have n22 : Near _ c22 r22 := Near.sub n19 n21
  --> n22 : Near ((w1 - w * j) * (1 - h) - w * (1 + j)) c22 r22
  have n23 : Near _ c23 r23 := Near.mul n1 nj
  --> n23 : Near (u * w1 * j) c23 r23
  have n24 : Near _ c24 r24 := Near.sub n22 n23
  --> n24 : Near ((w1 - w * j) * (1 - h) - w * (1 + j) - u * w1 * j) c24 r24
  have n25 : Near _ c25 r25 := Near.mul (Near.const 2) n24
  --> n25 : Near (2 * ((w1 - w * j) * (1 - h) - w * (1 + j) - u * w1 * j)) c25 r25
  have n26 : Near _ c26 r26 := Near.add n15 n25
  --> n26 : Near (u * (w2 - S + 2 * (w * (P + (y * y + j * j - ys - b - ju)))) + 2 * ((w1 - w * j) * (1 - h) - w * (1 + j) - u * w1 * j)) c26 r26
  have n27 : Near _ c27 r27 := Near.mul n3 nj
  --> n27 : Near (u * w * j) c27 r27
  have n28 : Near _ c28 r28 := Near.mul (Near.const 2) n27
  --> n28 : Near (2 * (u * w * j)) c28 r28
  have n29 : Near _ c29 r29 := Near.add n2 n28
  --> n29 : Near (w * h - u * w1 + 2 * (u * w * j)) c29 r29
  have n30 : Near _ c30 r30 := Near.mul ny n29
  --> n30 : Near (y * (w * h - u * w1 + 2 * (u * w * j))) c30 r30
  have n31 : Near _ c31 r31 := Near.add nyu njs
  --> n31 : Near (yu + js) c31 r31
  have n32 : Near _ c32 r32 := Near.mul n3 n31
  --> n32 : Near (u * w * (yu + js)) c32 r32
  have n33 : Near _ c33 r33 := Near.sub n30 n32
  --> n33 : Near (y * (w * h - u * w1 + 2 * (u * w * j)) - u * w * (yu + js)) c33 r33
  have n34 : Near _ c34 r34 := Near.mul nb n29
  --> n34 : Near (b * (w * h - u * w1 + 2 * (u * w * j))) c34 r34
  have n35 : Near _ c35 r35 := Near.mul n3 nbu
  --> n35 : Near (u * w * bu) c35 r35
  have n36 : Near _ c36 r36 := Near.sub n34 n35
  --> n36 : Near (b * (w * h - u * w1 + 2 * (u * w * j)) - u * w * bu) c36 r36
  have n37 : Near _ c37 r37 := Near.mul nu nb
  --> n37 : Near (u * b) c37 r37
  have n38 : Near _ c38 r38 := Near.mul n37 n37
  --> n38 : Near (u * b * (u * b)) c38 r38
  have n39 : Near _ c39 r39 := Near.mul n3 n38
  --> n39 : Near (u * w * (u * b * (u * b))) c39 r39
  have n40 : Near _ c40 r40 := Near.mul (Near.const 2) n39
  --> n40 : Near (2 * (u * w * (u * b * (u * b)))) c40 r40
  have n41 : Near _ c41 r41 := Near.sub (Near.const 6) ny
  --> n41 : Near (6 - y) c41 r41
  have n42 : Near _ c42 r42 := Near.mul nw n41
  --> n42 : Near (w * (6 - y)) c42 r42
  have n43 : Near _ c43 r43 := Near.mul (Near.const 8) n42
  --> n43 : Near (8 * (w * (6 - y))) c43 r43
  have n44 : Near _ c44 r44 := Near.mul (Near.const 2) n33
  --> n44 : Near (2 * (y * (w * h - u * w1 + 2 * (u * w * j)) - u * w * (yu + js))) c44 r44
  have n45 : Near _ c45 r45 := Near.add n43 n44
  --> n45 : Near (8 * (w * (6 - y)) + 2 * (y * (w * h - u * w1 + 2 * (u * w * j)) - u * w * (yu + js))) c45 r45
  have n46 : Near _ c46 r46 := Near.mul np n45
  --> n46 : Near (p * (8 * (w * (6 - y)) + 2 * (y * (w * h - u * w1 + 2 * (u * w * j)) - u * w * (yu + js)))) c46 r46
  have n47 : Near _ c47 r47 := Near.add n26 n46
  --> n47 : Near (u * (w2 - S + 2 * (w * (P + (y * y + j * j - ys - b - ju)))) + 2 * ((w1 - w * j) * (1 - h) - w * (1 + j) - u * w1 * j) + p * (8 * (w * (6 - y)) + 2 * (y * (w * h - u * w1 + 2 * (u * w * j)) - u * w * (yu + js)))) c47 r47
  have n48 : Near _ c48 r48 := Near.add n26 n40
  --> n48 : Near (u * (w2 - S + 2 * (w * (P + (y * y + j * j - ys - b - ju)))) + 2 * ((w1 - w * j) * (1 - h) - w * (1 + j) - u * w1 * j) + 2 * (u * w * (u * b * (u * b)))) c48 r48
  have n49 : Near _ c49 r49 := Near.mul nu n36
  --> n49 : Near (u * (b * (w * h - u * w1 + 2 * (u * w * j)) - u * w * bu)) c49 r49
  have n50 : Near _ c50 r50 := Near.mul (Near.const 2) n49
  --> n50 : Near (2 * (u * (b * (w * h - u * w1 + 2 * (u * w * j)) - u * w * bu))) c50 r50
  have n51 : Near _ c51 r51 := Near.add n48 n50
  --> n51 : Near (u * (w2 - S + 2 * (w * (P + (y * y + j * j - ys - b - ju)))) + 2 * ((w1 - w * j) * (1 - h) - w * (1 + j) - u * w1 * j) + 2 * (u * w * (u * b * (u * b))) + 2 * (u * (b * (w * h - u * w1 + 2 * (u * w * j)) - u * w * bu))) c51 r51
  have n52 : Near _ c52 r52 := Near.mul n37 np
  --> n52 : Near (u * b * p) c52 r52
  have n53 : Near _ c53 r53 := Near.add n41 n52
  --> n53 : Near (6 - y + u * b * p) c53 r53
  have n54 : Near _ c54 r54 := Near.mul (Near.const 8) n53
  --> n54 : Near (8 * (6 - y + u * b * p)) c54 r54
  have n55 : Near _ c55 r55 := Near.mul np np
  --> n55 : Near (p * p) c55 r55
  have n56 : Near _ c56 r56 := Near.sub (Near.const 1) n55
  --> n56 : Near (1 - p * p) c56 r56
  have n57 : Near _ c57 r57 := Near.mul n56 n51
  --> n57 : Near ((1 - p * p) * (u * (w2 - S + 2 * (w * (P + (y * y + j * j - ys - b - ju)))) + 2 * ((w1 - w * j) * (1 - h) - w * (1 + j) - u * w1 * j) + 2 * (u * w * (u * b * (u * b))) + 2 * (u * (b * (w * h - u * w1 + 2 * (u * w * j)) - u * w * bu)))) c57 r57
  have n58 : Near _ c58 r58 := Near.mul nw np
  --> n58 : Near (w * p) c58 r58
  have n59 : Near _ c59 r59 := Near.mul n58 n54
  --> n59 : Near (w * p * (8 * (6 - y + u * b * p))) c59 r59
  have n60 : Near _ c60 r60 := Near.add n57 n59
  --> n60 : Near ((1 - p * p) * (u * (w2 - S + 2 * (w * (P + (y * y + j * j - ys - b - ju)))) + 2 * ((w1 - w * j) * (1 - h) - w * (1 + j) - u * w1 * j) + 2 * (u * w * (u * b * (u * b))) + 2 * (u * (b * (w * h - u * w1 + 2 * (u * w * j)) - u * w * bu))) + w * p * (8 * (6 - y + u * b * p))) c60 r60
  have n61 : Near _ c61 r61 := Near.add n47 n60
  have n62 : Near _ c62 r62 := Near.mul n55 n40
  --> n62 : Near (p * p * (2 * (u * w * (u * b * (u * b))))) c62 r62
  have n63 : Near _ c63 r63 := Near.add n61 n62
  unfold Poly
  extract_lets X uw A0 XJ Cc Cd ub B P0 E1 E2 P1
  --> X uw A0 XJ Cc Cd ub B P0 E1 E2 P1 : ℝ  ⊢ (1 - τ) * P0 + τ * P1 + p * p * B * τ * (1 - τ) ≤ 0
  obtain ⟨H0, H1⟩ := max_le_iff.1 H
  --> H0 : max (c47 + r47) (c63 + r63) ≤ 0;  H1 : min (c60 + r60) (max (c51 + r51) (c54 + r54)) ≤ 0
  obtain ⟨H0, Hm⟩ := max_le_iff.1 H0
  --> H0 : c47 + r47 ≤ 0;  Hm : c63 + r63 ≤ 0
  have a : P0 ≤ 0 := n47.le.trans H0
  have m : P0+P1+p*p*B ≤ 0 := n63.le.trans Hm
  have c : P1 ≤ 0 := by
    rcases min_le_iff.1 H1 with g | g
    --> g : c60 + r60 ≤ 0
    · exact n60.le.trans g
    --> g : max (c51 + r51) (c54 + r54) ≤ 0
    exact add_nonpos (mul_nonpos_of_nonneg_of_nonpos (sub_nonneg.2 (mul_le_one₀ p1 p0 p1)) (n51.le.trans (max_le_iff.1 g).1))
      (mul_nonpos_of_nonneg_of_nonpos (mul_nonneg hw p0) (n54.le.trans (max_le_iff.1 g).2))
  linarith only [mul_le_mul_of_nonneg_left a (sq_nonneg (1-τ)), mul_le_mul_of_nonneg_left c (sq_nonneg τ), mul_le_mul_of_nonneg_left m (mul_nonneg t0 (sub_nonneg.2 t1))]
end W
end
end

-- Module Cnt
def Cnt.Facts : Prop :=
  (∀ «i» : ℕ, «i» < (166 : ℕ) → ((0 : ℝ) < (Numerics.«vb» «i»))) ∧
  (∀ «A» : ℕ, «A» < (12 : ℕ) → (∀ «k» : ℕ, «k» < (3 : ℕ) → (((16384 : ℕ) ≤ (Numerics.«ci» «A» «k»)) ∧ ((Numerics.«ci» «A» «k») ≤ (49152 : ℕ))))) ∧
  (∀ «c» : ℕ, «c» < (9 : ℕ) → (∀ «A» : ℕ, «A» < (12 : ℕ) → ((Numerics.«rnum» «c» «A» (0 : ℕ)) ≤ (0 : ℝ)))) ∧
  (∀ «c» : ℕ, «c» < (9 : ℕ) → ((∑ «A» ∈ Finset.range (12 : ℕ), (Numerics.«rb» «c» «A» (0 : ℕ) (16384 : ℕ))) ≤ ((-(2 : ℝ)) * (Numerics.«mu» «c»)))) ∧
  (∀ «t» : ℕ, «t» < (1024 : ℕ) → (∀ «z» : ℕ, «z» < (16 : ℕ) → (∀ «c» : ℕ, «c» < (9 : ℕ) → ((Numerics.«otree» «c» (10 : ℕ) («t» / (32 : ℕ)) («t» % (32 : ℕ)) («z» + (16 : ℕ))) = (0 : ℕ))))) ∧
  True
section
noncomputable section
open QM Numerics Finset Filter Topology
namespace W
attribute [local irreducible] PL vw vb chi jj
def vA (c A : ℕ) (r : ℝ) : ℝ := ∑ i ∈ range 166, if vc i = A then vw c i * Real.exp (-vb i * r^2) else 0
def rP (v : ℕ → ℝ) (r : ℝ) := PL 10000 v (2000*r)
def rD (v : ℕ → ℝ) (r : ℝ) := 2000 * (v (⌊2000*r⌋₊+1) - v ⌊2000*r⌋₊)
def rJ (c A : ℕ) (r : ℝ) := rP (jj c A) r + rP (chi c A) r * rD (chi c A) r
def rF (c A : ℕ) (r : ℝ) := 2*(1.001*nuZ A + rP (jj c A) r - zp A * rP (chi c A) r^2)/r + rD (chi c A) r^2
  + zp A^2/4*rP (chi c A) r^2 + rD (jj c A) r - 2*vA c A r
def rQ (c A q : ℕ) (r : ℝ) := if q = 0 then rF c A r else if q = 1 then rP (chi c A) r^2 else if q = 2 then rJ c A r else -rJ c A r
lemma chi0 (c A k) (h : 10000 ≤ k) : chi c A k = 0 := by unfold chi; /-> ⊢ (if A < 2 ∧ k < 10000 then √(∑ t ∈ range 4, spl k t * cM c A (sp0 k + t)) else 0) = 0 -/ rw [if_neg (by omega)]
lemma jj0 (c A k) (h : 10000 ≤ k) : jj c A k = 0 := by unfold jj; /-> ⊢ (if k < 10000 then ∑ t ∈ range 4, (spl k t * cJ c A (sp0 k + t) - if A < 2 then spl k (t + 4) * cM c A (sp0 k + t) / 2 else 0) else 0) = 0 -/ rw [if_neg (by omega)]
lemma zp_pos (A) : 0 < zp A := by unfold zp; /-> ⊢ 0 < if A = 0 then 5.95 else 5 -/ split_ifs <;> norm_num
lemma lin_le {t : ℝ} (h : 0 ≤ t ∧ t ≤ 1) (a b : ℝ) : a+(b-a)*t ≤ max a b := by
  nlinarith [le_max_left a b, le_max_right a b]
lemma le_lin {t : ℝ} (h : 0 ≤ t ∧ t ≤ 1) (a b : ℝ) : min a b ≤ a+(b-a)*t := by
  nlinarith [min_le_left a b, min_le_right a b]
lemma min_mul_le {a b x : ℝ} (w : ℝ) (h : a ≤ x) (g : x ≤ b) : min (w*a) (w*b) ≤ w*x := by
  rcases le_total 0 w with p | p
  · exact min_le_of_left_le (by nlinarith)
  · exact min_le_of_right_le (by nlinarith)
lemma ga_anti {b r s : ℝ} (hb : 0 ≤ b) (h : 0 ≤ r) (g : r ≤ s) : Real.exp (-b*s^2) ≤ Real.exp (-b*r^2) := by
  simp only [neg_mul]; gcongr
variable (H : Cnt.Facts) {c A : ℕ} {r : ℝ}
include H
lemma rb_le (hc : c < 9) (hA : A < 12) (hr : 0 < r) (q) : rQ c A q r ≤ rb c A q (min ⌊2000*r⌋₊ 16384) := by
  have t := frac (x := 2000*r) (by positivity)
  --> t : 0 ≤ 2000 * r - ↑⌊2000 * r⌋₊ ∧ 2000 * r - ↑⌊2000 * r⌋₊ ≤ 1
  have e1 := PL_eq (chi0 c A) (k := ⌊2000*r⌋₊) (x := 2000*r) (by linarith) (by linarith)
  --> e1 : PL 10000 (chi c A) (2000 * r) = chi c A ⌊2000 * r⌋₊ + (chi c A (⌊2000 * r⌋₊ + 1) - chi c A ⌊2000 * r⌋₊) * (2000 * r - ↑⌊2000 * r⌋₊)
  have e2 := PL_eq (jj0 c A) (k := ⌊2000*r⌋₊) (x := 2000*r) (by linarith) (by linarith)
  --> e2 : PL 10000 (jj c A) (2000 * r) = jj c A ⌊2000 * r⌋₊ + (jj c A (⌊2000 * r⌋₊ + 1) - jj c A ⌊2000 * r⌋₊) * (2000 * r - ↑⌊2000 * r⌋₊)
  simp only [rQ, rF, rJ, rP, rD]
  generalize ⌊2000*r⌋₊ = k at *
  --> k : ℕ;  t : 0 ≤ 2000 * r - ↑k ∧ 2000 * r - ↑k ≤ 1
  --> e1 : PL 10000 (chi c A) (2000 * r) = chi c A k + (chi c A (k + 1) - chi c A k) * (2000 * r - ↑k)
  --> e2 : PL 10000 (jj c A) (2000 * r) = jj c A k + (jj c A (k + 1) - jj c A k) * (2000 * r - ↑k)
  --> ⊢ (long)
  have hb i (hi : i ∈ range 166) := (H.1 i (mem_range.1 hi)).le
  --> hb : ∀ i ∈ range 166, 0 ≤ vb i  ⊢ (long)
  rcases le_or_gt 16384 k with h | h
  --> h : 16384 ≤ k  ⊢ (long)
  · have : (16384:ℝ) ≤ k := by exact_mod_cast h
    rw [min_eq_right h, rb, if_pos le_rfl, e1, e2, chi0 c A k (by omega), chi0 c A _ (by omega), jj0 c A k (by omega), jj0 c A _ (by omega)]
    split_ifs
    --> h✝ : q = 0
    --> ⊢ 2 * (1.001 * nuZ A + (0 + (0 - 0) * (2000 * r - ↑k)) - zp A * (0 + (0 - 0) * (2000 * r - ↑k)) ^ 2) / r + (2000 * (0 - 0)) ^ 2 + zp A ^ 2 / 4 * (0 + (0 - 0) * (2000 * r - ↑k)) ^ 2 + 2000 * (0 - 0) - 2 * vA c A r ≤ 2.002 * nuZ A / 8.192 - 2 * ∑ i ∈ range 166, if vc i = A then min 0 (vw c i * ve 16384 i) else 0
    · have a : (∑ i ∈ range 166, if vc i = A then min 0 (vw c i * ve 16384 i) else 0) ≤ vA c A r := by
        refine sum_le_sum fun i hi => ?_
        --> i : ℕ;  hi : i ∈ range 166
        --> ⊢ (if vc i = A then min 0 (vw c i * ve 16384 i) else 0) ≤ if vc i = A then vw c i * Real.exp (-vb i * r ^ 2) else 0
        split_ifs
        --> h✝ : vc i = A  ⊢ min 0 (vw c i * ve 16384 i) ≤ vw c i * Real.exp (-vb i * r ^ 2)
        · have := min_mul_le (vw c i) (Real.exp_nonneg _) (ga_anti (hb i hi) (r := (16384:ℕ)/2000) (s := r) (by positivity) (by push_cast; /-> ⊢ 16384 / 2000 ≤ r -/ linarith))
          --> this : min (vw c i * 0) (vw c i * Real.exp (-vb i * (↑16384 / 2000) ^ 2)) ≤ vw c i * Real.exp (-vb i * r ^ 2)
          rwa [mul_zero] at this
        --> h✝ : ¬vc i = A  ⊢ 0 ≤ 0
        · rfl
      have b : nuZ A / r ≤ nuZ A / 8.192 := by have := nuZ_nn A; gcongr; /-> this : 0 ≤ nuZ A  ⊢ 8.192 ≤ r -/ linarith
      linear_combination 2*a+2.002*b
    --> h✝¹ : ¬q = 0;  h✝ : q = 1  ⊢ (0 + (0 - 0) * (2000 * r - ↑k)) ^ 2 ≤ 0
    all_goals simp
  --> h : k < 16384  ⊢ (long)
  rw [min_eq_left h.le, rb, if_neg (not_le.2 h)]
  have m : PL 10000 (chi c A) (2000*r)^2 ≤ max (chi c A k^2) (chi c A (k+1)^2) := by
    refine le_trans ?_ (lin_le t _ _)
    --> ⊢ PL 10000 (chi c A) (2000 * r) ^ 2 ≤ chi c A k ^ 2 + (chi c A (k + 1) ^ 2 - chi c A k ^ 2) * (2000 * r - ↑k)
    rw [e1]; /-> ⊢ (chi c A k + (chi c A (k + 1) - chi c A k) * (2000 * r - ↑k)) ^ 2 ≤ … -/ linarith [mul_nonneg (mul_nonneg t.1 (sub_nonneg.2 t.2)) (sq_nonneg (chi c A k - chi c A (k+1)))]
  by_cases q0 : q = 0
  --> q0 : q = 0  ⊢ (long)
  · rw [if_pos q0, if_pos q0]
    refine sub_le_sub (add_le_add (add_le_add (add_le_add ?_ le_rfl) (by gcongr)) le_rfl) (mul_le_mul_of_nonneg_left ?_ (by norm_num))
    --> ⊢ 2 * (1.001 * nuZ A + PL 10000 (jj c A) (2000 * r) - zp A * PL 10000 (chi c A) (2000 * r) ^ 2) / r ≤ max (if 0 < k then rnum c A k / (↑k / 2000) else rnum c A k * 2000) (rnum c A k / ((↑k + 1) / 2000))
    · have n := Near.lin (chi c A k) (chi c A (k+1)) t
      --> n : Near (chi c A k + (chi c A (k + 1) - chi c A k) * (2000 * r - ↑k)) ((chi c A k + chi c A (k + 1)) / 2) (|chi c A (k + 1) - chi c A k| / 2)
      have a := mul_le_mul_of_nonneg_left (n.mul n).ge (zp_pos A).le
      --> a : zp A * ((chi c A k + chi c A (k + 1)) / 2 * ((chi c A k + chi c A (k + 1)) / 2) - mr ((chi c A k + chi c A (k + 1)) / 2) (|chi c A (k + 1) - chi c A k| / 2) ((chi c A k + chi c A (k + 1)) / 2) (|chi c A (k + 1) - chi c A k| / 2)) ≤ zp A * ((chi c A k + (chi c A (k + 1) - chi c A k) * (2000 * r - ↑k)) * (chi c A k + (chi c A (k + 1) - chi c A k) * (2000 * r - ↑k)))
      trans rnum c A k / r
      --> ⊢ … ≤ rnum c A k / r
      · gcongr; rw [e1, e2]; simp only [rnum]; linarith [lin_le t (jj c A k) (jj c A (k+1))]
      --> ⊢ rnum c A k / r ≤ …
      rcases le_or_gt (rnum c A k) 0 with p | p
      --> p : rnum c A k ≤ 0
      · refine le_max_of_le_right ?_
        --> ⊢ rnum c A k / r ≤ rnum c A k / ((↑k + 1) / 2000)
        rw [div_le_div_iff₀ hr (by positivity)]; /-> ⊢ rnum c A k * ((↑k + 1) / 2000) ≤ rnum c A k * r -/ exact mul_le_mul_of_nonpos_left (by linarith) p
      --> p : 0 < rnum c A k
      · have k0 : 0 < k := Nat.pos_of_ne_zero (by rintro rfl; linarith [H.2.2.1 c hc A hA])
        refine le_max_of_le_left ?_
        --> ⊢ rnum c A k / r ≤ if 0 < k then rnum c A k / (↑k / 2000) else rnum c A k * 2000
        rw [if_pos k0]; gcongr; /-> ⊢ ↑k / 2000 ≤ r -/ linarith
    --> ⊢ (∑ i ∈ range 166, if vc i = A then min (vw c i * ve (k + 1) i) (vw c i * ve k i) else 0) ≤ vA c A r
    · refine sum_le_sum fun i hi => ?_
      --> i : ℕ;  hi : i ∈ range 166
      --> ⊢ (if vc i = A then … else 0) ≤ if vc i = A then vw c i * Real.exp (-vb i * r ^ 2) else 0
      split_ifs
      --> h✝ : vc i = A  ⊢ min (vw c i * ve (k + 1) i) (vw c i * ve k i) ≤ vw c i * Real.exp (-vb i * r ^ 2)
      · exact min_mul_le _ (ga_anti (hb i hi) hr.le (by push_cast; linarith)) (ga_anti (hb i hi) (by positivity) (by linarith))
      --> h✝ : ¬vc i = A  ⊢ 0 ≤ 0
      · rfl
  --> q0 : ¬q = 0  ⊢ (long)
  rw [if_neg q0, if_neg q0]
  split_ifs
  --> h✝ : q = 1  ⊢ PL 10000 (chi c A) (2000 * r) ^ 2 ≤ max (chi c A k ^ 2) (chi c A (k + 1) ^ 2)
  · exact m
  --> h✝¹ : ¬q = 1;  h✝ : q = 2
  --> ⊢ PL 10000 (jj c A) (2000 * r) + PL 10000 (chi c A) (2000 * r) * (2000 * (chi c A (k + 1) - chi c A k)) ≤ max (jj c A k + chi c A k * (2000 * (chi c A (k + 1) - chi c A k))) (jj c A (k + 1) + chi c A (k + 1) * (2000 * (chi c A (k + 1) - chi c A k)))
  · exact le_trans (by rw [e1, e2]; linarith) (lin_le t _ _)
  --> h✝¹ : ¬q = 1;  h✝ : ¬q = 2
  --> ⊢ -(PL 10000 (jj c A) (2000 * r) + PL 10000 (chi c A) (2000 * r) * (2000 * (chi c A (k + 1) - chi c A k))) ≤ -min (jj c A k + chi c A k * (2000 * (chi c A (k + 1) - chi c A k))) (jj c A (k + 1) + chi c A (k + 1) * (2000 * (chi c A (k + 1) - chi c A k)))
  · exact neg_le_neg (le_trans (le_lin t _ _) (by rw [e1, e2]; /-> ⊢ jj c A k + … + (jj c A (k + 1) + … - (jj c A k + chi c A k * (2000 * (chi c A (k + 1) - chi c A k)))) * (2000 * r - ↑k) ≤ jj c A k + (jj c A (k + 1) - jj c A k) * (2000 * r - ↑k) + (chi c A k + (chi c A (k + 1) - chi c A k) * (2000 * r - ↑k)) * (2000 * (chi c A (k + 1) - chi c A k)) -/ linarith))
omit H in
lemma rmx_le (q n l) : rb c A q (min n 16384) ≤ rmx c A q l (n / 2^l) := by
  induction l with
  --> ⊢ rb c A q (min n 16384) ≤ rmx c A q 0 (n / 2 ^ 0)
  | zero => rw [rmx]; /-> ⊢ rb c A q (min n 16384) ≤ if 0 = 0 then rb c A q (min (n / 2 ^ 0) 16384) else max (rmx c A q (0 - 1) (2 * (n / 2 ^ 0))) (rmx c A q (0 - 1) (2 * (n / 2 ^ 0) + 1)) -/ simp
  | succ l ih =>
    --> ih : rb c A q (min n 16384) ≤ rmx c A q l (n / 2 ^ l)
    --> ⊢ rb c A q (min n 16384) ≤ rmx c A q (l + 1) (n / 2 ^ (l + 1))
    rw [rmx, if_neg (by omega), pow_succ, ← Nat.div_div_eq_div_mul, Nat.add_sub_cancel]
    --> ⊢ rb c A q (min n 16384) ≤ max (rmx c A q l (2 * (n / 2 ^ l / 2))) (rmx c A q l (2 * (n / 2 ^ l / 2) + 1))
    generalize n / 2^l = m at *
    --> m : ℕ;  ih : rb c A q (min n 16384) ≤ rmx c A q l m
    --> ⊢ rb c A q (min n 16384) ≤ max (rmx c A q l (2 * (m / 2))) (rmx c A q l (2 * (m / 2) + 1))
    rcases (by omega : 2*(m/2) = m ∨ 2*(m/2)+1 = m) with h | h <;> rw [h] <;> simp [ih]
lemma rT_le (hc : c < 9) (hA : A < 12) (hr : 0 < r) (l k : ℕ) (a : (k-2)*2^l ≤ 2000*r) (b : 2000*r < (k+3)*2^l) (q) :
    rQ c A q r ≤ rT c l A q (min k 16386) := by
  refine (rb_le H hc hA hr q).trans ?_
  --> ⊢ rb c A q (min ⌊2000 * r⌋₊ 16384) ≤ rT c l A q (min k 16386)
  have p : 0 < 2^l := by positivity
  have a' : (k-2)*2^l ≤ ⌊2000*r⌋₊ := by
    rcases le_total k 2 with h | h
    --> h : k ≤ 2
    · simp [Nat.sub_eq_zero_of_le h]
    --> h : 2 ≤ k
    · exact Nat.le_floor (by push_cast [h]; /-> ⊢ (↑k - 2) * 2 ^ l ≤ 2000 * r -/ exact a)
  have b' : ⌊2000*r⌋₊ < (k+3)*2^l := (Nat.floor_lt (by positivity)).2 (by push_cast; /-> ⊢ 2000 * r < (↑k + 3) * 2 ^ l -/ exact b)
  generalize ⌊2000*r⌋₊ = n at *
  --> n : ℕ;  a' : (k - 2) * 2 ^ l ≤ n;  b' : n < (k + 3) * 2 ^ l
  --> ⊢ rb c A q (min n 16384) ≤ rT c l A q (min k 16386)
  unfold rT; split_ifs with h
  --> h : (min k 16386 - 2) * 2 ^ l < 16384  ⊢ rb c A q (min n 16384) ≤ rdl c A q l (min k 16386)
  · have := Nat.le_mul_of_pos_right (min k 16386 - 2) p
    --> this : min k 16386 - 2 ≤ (min k 16386 - 2) * 2 ^ l
    rw [min_eq_left (by omega : k ≤ 16386)]
    --> ⊢ rb c A q (min n 16384) ≤ rdl c A q l k
    refine (rmx_le q n l).trans ?_
    --> ⊢ rmx c A q l (n / 2 ^ l) ≤ rdl c A q l k
    rw [← Nat.le_div_iff_mul_le p] at a'; rw [← Nat.div_lt_iff_lt_mul p] at b'
    --> a' : k - 2 ≤ n / 2 ^ l;  b' : n / 2 ^ l < k + 3
    generalize n / 2^l = m at *
    --> m : ℕ;  a' : k - 2 ≤ m;  b' : m < k + 3  ⊢ rmx c A q l m ≤ rdl c A q l k
    rcases (by omega : m = k-2 ∨ m = k-1 ∨ m = k ∨ m = k+1 ∨ m = k+2) with h|h|h|h|h <;> simp [h, rdl]
  --> h : ¬(min k 16386 - 2) * 2 ^ l < 16384  ⊢ rb c A q (min n 16384) ≤ rb c A q 16384
  · have := Nat.mul_le_mul_right (2^l) (by omega : min k 16386 - 2 ≤ k-2)
    --> this : (min k 16386 - 2) * 2 ^ l ≤ (k - 2) * 2 ^ l
    rw [min_eq_right (by omega)]
def Good (c : ℕ) (p : Space) : Prop := (∀ A, p - Rc A ≠ 0) → ∀ (g : Space) (u : ℝ),
  0 ≤ (1-∑ A ∈ range 12, rQ c A 1 ‖p-Rc A‖)*‖g‖^2 - 2*u*inner ℝ g (∑ A ∈ range 12, rJ c A ‖p-Rc A‖ • nv (p-Rc A))
    + (-2*mu c-∑ A ∈ range 12, rQ c A 0 ‖p-Rc A‖)*u^2
omit H in
lemma dsq_eq (a b) : (dsq a b : ℝ) = (a-b)^2 := by
  unfold dsq
  rcases le_total a b with h | h <;> rw [Nat.sub_eq_zero_of_le h] <;> push_cast [h] <;> ring
omit H in
lemma dir_le {x y : Space} (hx : x ≠ 0) (hy : y ≠ 0) {h : ℝ} (hh : 0 < h) (K : ℕ) (d : ‖x-y‖ ≤ 7/4*h) (k : K*h ≤ ‖y‖) :
    ‖nv x - nv y‖ ≤ if K < 4 then 2 else 7 / ((4*(K-1):ℕ):ℝ) := by
  split_ifs with a
  --> a : K < 4  ⊢ ‖nv x - nv y‖ ≤ 2
  · linarith [norm_sub_le (nv x) (nv y), nv_le x, nv_le y]
  --> a : ¬K < 4  ⊢ ‖nv x - nv y‖ ≤ 7 / ↑(4 * (K - 1))
  have k4 : (4:ℝ) ≤ K := by exact_mod_cast not_lt.1 a
  push_cast [(by omega : 1 ≤ K)]
  --> ⊢ ‖nv x - nv y‖ ≤ 7 / (4 * (↑K - 1))
  have p := norm_pos_iff.2 hx; have q := norm_pos_iff.2 hy
  --> p : 0 < ‖x‖;  q : 0 < ‖y‖
  have e : ‖nv x - nv y‖^2 * (‖x‖*‖y‖) = ‖x-y‖^2 - (‖x‖-‖y‖)^2 := by
    rw [norm_sub_sq_real (nv x), nv_inner, nv_norm hx, nv_norm hy]; field_simp; /-> ⊢ ‖x‖ * ‖y‖ - (‖x‖ ^ 2 + ‖y‖ ^ 2 - ‖x - y‖ ^ 2) + ‖x‖ * ‖y‖ = ‖x - y‖ ^ 2 - (‖x‖ - ‖y‖) ^ 2 -/ ring
  have l : (K-7/4)*h ≤ ‖x‖ := by linarith [abs_le.1 (abs_norm_sub_norm_le x y)]
  have m : ((K-1)*h)^2 ≤ ‖x‖*‖y‖ := le_trans (by nlinarith [sq_nonneg h]) (mul_le_mul l k (by positivity) p.le)
  have : ‖nv x - nv y‖ * ((K-1)*h) ≤ ‖x-y‖ := le_of_sq_le_sq (by
    --> ⊢ (‖nv x - nv y‖ * ((↑K - 1) * h)) ^ 2 ≤ ‖x - y‖ ^ 2
    linarith [mul_le_mul_of_nonneg_left m (sq_nonneg ‖nv x - nv y‖), sq_nonneg (‖x‖-‖y‖)]) (norm_nonneg _)
  rw [le_div_iff₀ (by linarith)]; /-> ⊢ ‖nv x - nv y‖ * (4 * (↑K - 1)) ≤ 7 -/ exact le_of_mul_le_mul_right (by linarith) hh
lemma cok_good (hc : c < 9) {l x y z : ℕ} (h : cok c l x y z = 0) (p : Space)
    (hx : |2000*p 0+32768-x| ≤ 2^l) (hy : |2000*p 1+32768-y| ≤ 2^l) (hz : |2000*abs (p 2)+32768-z| ≤ 2^l) : Good c p := by
  unfold cok at h
  extract_lets n K T J P b fin at h
  --> n K : ℕ → ℕ;  T : ℕ → ℕ → ℝ;  J P : ℕ → ℝ;  b : ℝ;  fin : ℝ → ℕ
  --> h : (if (∑ A ∈ range 12, if 0 < n A ∧ (K A * 2 ^ l) ^ 2 ≤ n A ∧ n A ≤ ((K A + 1) * 2 ^ l) ^ 2 then 0 else 1) = 0 then fin (1 - ∑ A ∈ range 12, T A 1) else 1) = 0
  split_ifs at h with h1
  --> h1 : (∑ A ∈ range 12, if 0 < n A ∧ (K A * 2 ^ l) ^ 2 ≤ n A ∧ n A ≤ ((K A + 1) * 2 ^ l) ^ 2 then 0 else 1) = 0
  --> h : fin (1 - ∑ A ∈ range 12, T A 1) = 0
  simp only [fin] at h
  --> h : (if 0 < 1 - ∑ A ∈ range 12, T A 1 ∧ b * b < (1 - ∑ A ∈ range 12, T A 1) * (-2 * mu c - ∑ A ∈ range 12, T A 0) then 0 else 1) = 0
  split_ifs at h with h2
  --> h2 : 0 < 1 - ∑ A ∈ range 12, T A 1 ∧ b * b < (1 - ∑ A ∈ range 12, T A 1) * (-2 * mu c - ∑ A ∈ range 12, T A 0)
  --> h : 0 = 0
  intro hp g u
  --> hp : ∀ (A : ℕ), p - Rc A ≠ 0;  g : Space;  u : ℝ
  --> ⊢ 0 ≤ (1 - ∑ A ∈ range 12, rQ c A 1 ‖p - Rc A‖) * ‖g‖ ^ 2 - 2 * u * inner ℝ g (∑ A ∈ range 12, rJ c A ‖p - Rc A‖ • nv (p - Rc A)) + (-2 * mu c - ∑ A ∈ range 12, rQ c A 0 ‖p - Rc A‖) * u ^ 2
  obtain ⟨σ, hσ, hpz⟩ : ∃ σ : ℝ, (σ = 1 ∨ σ = -1) ∧ |p 2| = σ*p 2 := by
    rcases abs_choice (p 2) with h | h
    --> h : |p.ofLp 2| = p.ofLp 2
    exacts [⟨1, .inl rfl, by linarith only [h]⟩, ⟨-1, .inr rfl, by linarith only [h]⟩]
  rw [hpz] at hz
  --> hz : |2000 * (σ * p.ofLp 2) + 32768 - ↑z| ≤ 2 ^ l
  have s2 : σ^2 = 1 := by rcases hσ with h | h <;> rw [h] <;> norm_num
  let Y (A : ℕ) : Space := !₂[x - ci A 0, y - ci A 1, (z - ci A 2)*σ]
  have nY A : ‖Y A‖ = √(n A) := by
    rw [← Real.sqrt_sq (norm_nonneg _), nsq]; /-> ⊢ √(∑ k, (Y A).ofLp k ^ 2) = √↑(n A) -/ simp [Y, n, mul_pow, s2, dsq_eq, Fin.sum_univ_three]
  have pl : (0:ℝ) < 2^l := by positivity
  have dY A : ‖(2000:ℝ) • (p-Rc A) - Y A‖ ≤ 7/4*2^l := by
    refine le_of_sq_le_sq ?_ (by positivity)
    --> ⊢ ‖2000 • (p - Rc A) - Y A‖ ^ 2 ≤ (7 / 4 * 2 ^ l) ^ 2
    rw [nsq]; simp [Y, Fin.sum_univ_three, Rc, pt, cX, show ci A 2 = 32768 from rfl]
    --> ⊢ (2000 * (p.ofLp 0 - (↑(ci A 0) - 32768) / 2000) - (↑x - ↑(ci A 0))) ^ 2 + (2000 * (p.ofLp 1 - (↑(ci A 1) - 32768) / 2000) - (↑y - ↑(ci A 1))) ^ 2 + (2000 * p.ofLp 2 - (↑z - 32768) * σ) ^ 2 ≤ (7 / 4 * 2 ^ l) ^ 2
    rw [abs_le] at hx hy hz
    --> hx : -2 ^ l ≤ 2000 * p.ofLp 0 + 32768 - ↑x ∧ 2000 * p.ofLp 0 + 32768 - ↑x ≤ 2 ^ l
    --> hy : -2 ^ l ≤ 2000 * p.ofLp 1 + 32768 - ↑y ∧ 2000 * p.ofLp 1 + 32768 - ↑y ≤ 2 ^ l
    --> hz : -2 ^ l ≤ 2000 * (σ * p.ofLp 2) + 32768 - ↑z ∧ 2000 * (σ * p.ofLp 2) + 32768 - ↑z ≤ 2 ^ l
    rcases hσ with h | h <;> rw [h] at hz ⊢ <;> linarith [sq_le_sq' hx.1 hx.2, sq_le_sq' hy.1 hy.2, sq_le_sq' hz.1 hz.2, sq_nonneg ((2:ℝ)^l)]
  have k A (hA : A ∈ range 12) : 0 < ‖Y A‖ ∧ K A * 2^l ≤ ‖Y A‖ ∧ ‖Y A‖ ≤ (K A+1)*2^l := by
    have := sum_eq_zero_iff.1 h1 A hA
    --> this : (if 0 < n A ∧ (K A * 2 ^ l) ^ 2 ≤ n A ∧ n A ≤ ((K A + 1) * 2 ^ l) ^ 2 then 0 else 1) = 0
    split_ifs at this with w
    --> w : 0 < n A ∧ (K A * 2 ^ l) ^ 2 ≤ n A ∧ n A ≤ ((K A + 1) * 2 ^ l) ^ 2;  this : 0 = 0
    rw [nY]
    --> ⊢ 0 < √↑(n A) ∧ ↑(K A) * 2 ^ l ≤ √↑(n A) ∧ √↑(n A) ≤ (↑(K A) + 1) * 2 ^ l
    exact ⟨Real.sqrt_pos.2 (by exact_mod_cast w.1), Real.le_sqrt_of_sq_le (by exact_mod_cast w.2.1),
      Real.sqrt_le_iff.2 ⟨by positivity, by exact_mod_cast w.2.2⟩⟩
  have t q A (hA : A ∈ range 12) : rQ c A q ‖p-Rc A‖ ≤ T A q := by
    have := abs_le.1 ((abs_norm_sub_norm_le _ _).trans (dY A))
    --> this : -(7 / 4 * 2 ^ l) ≤ ‖2000 • (p - Rc A)‖ - ‖Y A‖ ∧ ‖2000 • (p - Rc A)‖ - ‖Y A‖ ≤ 7 / 4 * 2 ^ l
    rw [norm_smul, Real.norm_ofNat] at this
    --> this : -(7 / 4 * 2 ^ l) ≤ 2000 * ‖p - Rc A‖ - ‖Y A‖ ∧ 2000 * ‖p - Rc A‖ - ‖Y A‖ ≤ 7 / 4 * 2 ^ l
    have := k A hA
    --> this : 0 < ‖Y A‖ ∧ ↑(K A) * 2 ^ l ≤ ‖Y A‖ ∧ ‖Y A‖ ≤ (↑(K A) + 1) * 2 ^ l
    exact rT_le H hc (mem_range.1 hA) (norm_pos_iff.2 (hp A)) l _ (by linarith) (by linarith) q
  have hb : ‖∑ A ∈ range 12, rJ c A ‖p-Rc A‖ • nv (p-Rc A)‖ ≤ b := by
    refine (norm_le_insert' _ (∑ A ∈ range 12, P A • Y A)).trans (add_le_add ?_ ?_)
    --> ⊢ ‖∑ A ∈ range 12, P A • Y A‖ ≤ √((∑ A ∈ range 12, P A * (↑x - ↑(ci A 0))) ^ 2 + (∑ A ∈ range 12, P A * (↑y - ↑(ci A 1))) ^ 2 + (∑ A ∈ range 12, P A * (↑z - ↑(ci A 2))) ^ 2)
    · apply Real.le_sqrt_of_sq_le; rw [nsq]; /-> ⊢ ∑ k, (∑ A ∈ range 12, P A • Y A).ofLp k ^ 2 ≤ … + … -/ simp [Y, Fin.sum_univ_three, ← mul_assoc, ← sum_mul, mul_pow, s2]
    --> ⊢ ‖… - ∑ A ∈ range 12, P A • Y A‖ ≤ ∑ A ∈ range 12, ((T A 2 + T A 3) / 2 + |J A| * if K A < 4 then 2 else 7 / ↑(4 * (K A - 1)))
    rw [← sum_sub_distrib]
    --> ⊢ ‖∑ x ∈ range 12, (rJ c x ‖p - Rc x‖ • nv (p - Rc x) - P x • Y x)‖ ≤ …
    refine norm_sum_le_of_le _ fun A hA => ?_
    --> A : ℕ;  hA : A ∈ range 12
    --> ⊢ ‖rJ c A ‖p - Rc A‖ • nv (p - Rc A) - P A • Y A‖ ≤ (T A 2 + T A 3) / 2 + …
    have d := dir_le (smul_ne_zero (by norm_num) (hp A)) (norm_pos_iff.1 (k A hA).1) pl _ (dY A) (k A hA).2.1
    --> d : ‖nv (2000 • (p - Rc A)) - nv (Y A)‖ ≤ if K A < 4 then 2 else 7 / ↑(4 * (K A - 1))
    rw [show nv ((2000:ℝ) • (p-Rc A)) = nv (p-Rc A) by simp [nv, norm_smul, smul_smul]] at d
    --> d : ‖nv (p - Rc A) - nv (Y A)‖ ≤ if K A < 4 then 2 else 7 / ↑(4 * (K A - 1))
    rw [show P A • Y A = J A • nv (Y A) by rw [nv, nY, smul_smul]; /-> ⊢ P A • Y A = (J A * (√↑(n A))⁻¹) • Y A -/ rfl,
      show ∀ (a b : ℝ) (v w : Space), a • v - b • w = (a-b) • v + b • (v-w) by intros; /-> ⊢ a✝ • v✝ - b✝ • w✝ = (a✝ - b✝) • v✝ + b✝ • (v✝ - w✝) -/ module]
    --> ⊢ ‖(rJ c A ‖p - Rc A‖ - J A) • nv (p - Rc A) + J A • (nv (p - Rc A) - nv (Y A))‖ ≤ …
    refine norm_add_le_of_le ?_ ?_ <;> rw [norm_smul, Real.norm_eq_abs]
    --> ⊢ |rJ c A ‖p - Rc A‖ - J A| * ‖nv (p - Rc A)‖ ≤ (T A 2 + T A 3) / 2
    · have a : rJ c A _ ≤ _ := t 2 A hA
      --> a : rJ c A ‖p - Rc A‖ ≤ T A 2
      have b : -rJ c A _ ≤ _ := t 3 A hA
      --> h2 : 0 < 1 - ∑ A ∈ range 12, T A 1 ∧ b✝ * b✝ < (1 - ∑ A ∈ range 12, T A 1) * (-2 * mu c - ∑ A ∈ range 12, T A 0)
      --> b : -rJ c A ‖p - Rc A‖ ≤ T A 3
      rw [nv_norm (hp A), mul_one, abs_le]; simp only [J]; /-> ⊢ -((T A 2 + T A 3) / 2) ≤ rJ c A ‖p - Rc A‖ - (T A 2 - T A 3) / 2 ∧ rJ c A ‖p - Rc A‖ - (T A 2 - T A 3) / 2 ≤ (T A 2 + T A 3) / 2 -/ constructor <;> linarith
    --> ⊢ |J A| * ‖nv (p - Rc A) - nv (Y A)‖ ≤ |J A| * if K A < 4 then 2 else 7 / ↑(4 * (K A - 1))
    · gcongr
  have a0 := mul_le_mul_of_nonneg_right (sum_le_sum (t 0)) (sq_nonneg u)
  --> a0 : (∑ i ∈ range 12, rQ c i 0 ‖p - Rc i‖) * u ^ 2 ≤ (∑ i ∈ range 12, T i 0) * u ^ 2
  have a1 := mul_le_mul_of_nonneg_right (sum_le_sum (t 1)) (sq_nonneg ‖g‖)
  --> a1 : (∑ i ∈ range 12, rQ c i 1 ‖p - Rc i‖) * ‖g‖ ^ 2 ≤ (∑ i ∈ range 12, T i 1) * ‖g‖ ^ 2
  generalize ∑ A ∈ range 12, rJ c A ‖p-Rc A‖ • nv (p-Rc A) = V at *
  --> V : Space;  hb : ‖V‖ ≤ b  ⊢ 0 ≤ … - 2 * u * inner ℝ g V + …
  have key (M F : ℝ) (a : 0 < M ∧ b*b < M*F) : 0 ≤ M*‖g‖^2 - 2*u*inner ℝ g V + F*u^2 := by
    have := sq_nonneg ‖M • g - u • V‖
    --> this : 0 ≤ ‖M • g - u • V‖ ^ 2
    simp only [norm_sub_sq_real, norm_smul, mul_pow, Real.norm_eq_abs, sq_abs, real_inner_smul_left, real_inner_smul_right] at this
    --> this : 0 ≤ M ^ 2 * ‖g‖ ^ 2 - 2 * (u * (M * inner ℝ g V)) + u ^ 2 * ‖V‖ ^ 2
    refine nonneg_of_mul_nonneg_right ?_ a.1
    --> ⊢ 0 ≤ M * (M * ‖g‖ ^ 2 - 2 * u * inner ℝ g V + F * u ^ 2)
    linarith [mul_le_mul_of_nonneg_right ((mul_self_le_mul_self (norm_nonneg V) hb).trans a.2.le) (sq_nonneg u)]
  linarith [key _ _ h2]
def InC (l x : ℕ) (t : ℝ) : Prop := |2000*t+32768-((2*x+1)*2^l:ℕ)| ≤ 2^l
lemma tree_good (hc : c < 9) (p : Space) (l) : ∀ x y z, otree c l x y z = 0 → InC l x (p 0) → InC l y (p 1) → InC l z (|p 2|) → Good c p := by
  induction l with
  | zero =>
    --> ⊢ ∀ (x y z : ℕ), otree c 0 x y z = 0 → InC 0 x (p.ofLp 0) → InC 0 y (p.ofLp 1) → InC 0 z |p.ofLp 2| → Good c p
    intro x y z h; rw [otree] at h
    --> x y z : ℕ
    --> h : (if cok c 0 ((2 * x + 1) * 2 ^ 0) ((2 * y + 1) * 2 ^ 0) ((2 * z + 1) * 2 ^ 0) = 0 then 0 else if 0 = 0 then 1 else ∑ a ∈ range 2, ∑ b ∈ range 2, ∑ d ∈ range 2, otree c (0 - 1) (2 * x + a) (2 * y + b) (2 * z + d)) = 0
    split_ifs at h with a b
    --> a : cok c 0 ((2 * x + 1) * 2 ^ 0) ((2 * y + 1) * 2 ^ 0) ((2 * z + 1) * 2 ^ 0) = 0;  h : 0 = 0
    · exact cok_good H hc a p
    --> a : ¬cok c 0 ((2 * x + 1) * 2 ^ 0) ((2 * y + 1) * 2 ^ 0) ((2 * z + 1) * 2 ^ 0) = 0;  b : ¬0 = 0
    --> h : ∑ a ∈ range 2, ∑ b ∈ range 2, ∑ d ∈ range 2, otree c (0 - 1) (2 * x + a) (2 * y + b) (2 * z + d) = 0
    · exact absurd rfl b
  | succ l ih =>
    --> ih : ∀ (x y z : ℕ), otree c l x y z = 0 → InC l x (p.ofLp 0) → InC l y (p.ofLp 1) → InC l z |p.ofLp 2| → Good c p
    --> ⊢ ∀ (x y z : ℕ), otree c (l + 1) x y z = 0 → InC (l + 1) x (p.ofLp 0) → InC (l + 1) y (p.ofLp 1) → InC (l + 1) z |p.ofLp 2| → Good c p
    intro x y z h; rw [otree, if_neg (Nat.succ_ne_zero l)] at h
    --> x y z : ℕ
    --> h : (if cok c (l + 1) ((2 * x + 1) * 2 ^ (l + 1)) ((2 * y + 1) * 2 ^ (l + 1)) ((2 * z + 1) * 2 ^ (l + 1)) = 0 then 0 else ∑ a ∈ range 2, ∑ b ∈ range 2, ∑ d ∈ range 2, otree c (l + 1 - 1) (2 * x + a) (2 * y + b) (2 * z + d)) = 0
    split_ifs at h with a
    --> a : cok c (l + 1) ((2 * x + 1) * 2 ^ (l + 1)) ((2 * y + 1) * 2 ^ (l + 1)) ((2 * z + 1) * 2 ^ (l + 1)) = 0
    --> h : 0 = 0
    · exact cok_good H hc a p
    --> a : ¬cok c (l + 1) ((2 * x + 1) * 2 ^ (l + 1)) ((2 * y + 1) * 2 ^ (l + 1)) ((2 * z + 1) * 2 ^ (l + 1)) = 0
    --> h : ∑ a ∈ range 2, ∑ b ∈ range 2, ∑ d ∈ range 2, otree c (l + 1 - 1) (2 * x + a) (2 * y + b) (2 * z + d) = 0
    have k {x t} (h : InC (l+1) x t) : ∃ a ∈ range 2, InC l (2*x+a) t := by
      simp only [InC, abs_le, pow_succ] at *
      --> ih : ∀ (x y z : ℕ), otree c l x y z = 0 → -2 ^ l ≤ 2000 * p.ofLp 0 + 32768 - ↑((2 * x + 1) * 2 ^ l) ∧ 2000 * p.ofLp 0 + 32768 - ↑((2 * x + 1) * 2 ^ l) ≤ 2 ^ l → -2 ^ l ≤ 2000 * p.ofLp 1 + 32768 - ↑((2 * y + 1) * 2 ^ l) ∧ 2000 * p.ofLp 1 + 32768 - ↑((2 * y + 1) * 2 ^ l) ≤ 2 ^ l → -2 ^ l ≤ 2000 * |p.ofLp 2| + 32768 - ↑((2 * z + 1) * 2 ^ l) ∧ 2000 * |p.ofLp 2| + 32768 - ↑((2 * z + 1) * 2 ^ l) ≤ 2 ^ l → Good c p
      --> a : ¬cok c (l + 1) ((2 * x✝ + 1) * (2 ^ l * 2)) ((2 * y + 1) * (2 ^ l * 2)) ((2 * z + 1) * (2 ^ l * 2)) = 0
      --> h : -(2 ^ l * 2) ≤ 2000 * t + 32768 - ↑((2 * x + 1) * (2 ^ l * 2)) ∧ 2000 * t + 32768 - ↑((2 * x + 1) * (2 ^ l * 2)) ≤ 2 ^ l * 2
      --> ⊢ ∃ a ∈ range 2, -2 ^ l ≤ 2000 * t + 32768 - ↑((2 * (2 * x + a) + 1) * 2 ^ l) ∧ 2000 * t + 32768 - ↑((2 * (2 * x + a) + 1) * 2 ^ l) ≤ 2 ^ l
      rcases le_total (2000*t+32768) ((4*x+2)*2^l) with g | g
      --> g : 2000 * t + 32768 ≤ (4 * ↑x + 2) * 2 ^ l
      · exact ⟨0, by simp, by push_cast at *; constructor <;> linarith⟩
      --> g : (4 * ↑x + 2) * 2 ^ l ≤ 2000 * t + 32768
      · exact ⟨1, by simp, by push_cast at *; constructor <;> linarith⟩
    intro hx hy hz
    --> hx : InC (l + 1) x (p.ofLp 0);  hy : InC (l + 1) y (p.ofLp 1);  hz : InC (l + 1) z |p.ofLp 2|
    obtain ⟨a, ha, hx⟩ := k hx; obtain ⟨b, hb, hy⟩ := k hy; obtain ⟨d, hd, hz⟩ := k hz
    --> a : ℕ;  ha : a ∈ range 2;  hx : InC l (2 * x + a) (p.ofLp 0);  b : ℕ;  hb : b ∈ range 2
    --> hy : InC l (2 * y + b) (p.ofLp 1);  d : ℕ;  hd : d ∈ range 2;  hz : InC l (2 * z + d) |p.ofLp 2|
    exact ih _ _ _ (sum_eq_zero_iff.1 (sum_eq_zero_iff.1 (sum_eq_zero_iff.1 h a ha) b hb) d hd) hx hy hz
lemma all_good (hc : c < 9) (p : Space) : Good c p := by
  by_cases! h : ∀ k, |p k| < 16.384
  --> h : ∀ (k : Fin 3), |p.ofLp k| < 16.384
  · have k i : ∃ x < 32, InC 10 x (p i) := by
      have a := abs_lt.1 (h i)
      --> a : -16.384 < p.ofLp i ∧ p.ofLp i < 16.384
      have b : 0 ≤ (2000*p i+32768)/2048 := by linarith
      refine ⟨_, (Nat.floor_lt b).2 (by push_cast; linarith), ?_⟩
      --> ⊢ InC 10 ⌊(2000 * p.ofLp i + 32768) / 2048⌋₊ (p.ofLp i)
      have := frac b
      --> this : 0 ≤ (2000 * p.ofLp i + 32768) / 2048 - ↑⌊(2000 * p.ofLp i + 32768) / 2048⌋₊ ∧ (2000 * p.ofLp i + 32768) / 2048 - ↑⌊(2000 * p.ofLp i + 32768) / 2048⌋₊ ≤ 1
      rw [InC, abs_le]; push_cast; /-> ⊢ -2 ^ 10 ≤ 2000 * p.ofLp i + 32768 - (2 * ↑⌊(2000 * p.ofLp i + 32768) / 2048⌋₊ + 1) * 1024 ∧ 2000 * p.ofLp i + 32768 - (2 * ↑⌊(2000 * p.ofLp i + 32768) / 2048⌋₊ + 1) * 1024 ≤ 2 ^ 10 -/ constructor <;> linarith
    obtain ⟨x, a, hx⟩ := k 0; obtain ⟨y, b, hy⟩ := k 1
    --> x : ℕ;  a : x < 32;  hx : InC 10 x (p.ofLp 0);  y : ℕ;  b : y < 32;  hy : InC 10 y (p.ofLp 1)
    obtain ⟨z, d, hz⟩ : ∃ x < 16, InC 10 (x+16) (|p 2|) := by
      have b : 0 ≤ (2000*|p 2|)/2048 := by positivity
      refine ⟨_, (Nat.floor_lt b).2 (by push_cast; linarith [h 2]), ?_⟩
      --> ⊢ InC 10 (⌊2000 * |p.ofLp 2| / 2048⌋₊ + 16) |p.ofLp 2|
      have := frac b
      --> this : 0 ≤ 2000 * |p.ofLp 2| / 2048 - ↑⌊2000 * |p.ofLp 2| / 2048⌋₊ ∧ 2000 * |p.ofLp 2| / 2048 - ↑⌊2000 * |p.ofLp 2| / 2048⌋₊ ≤ 1
      rw [InC, abs_le]; push_cast; /-> ⊢ -2 ^ 10 ≤ 2000 * |p.ofLp 2| + 32768 - (2 * (↑⌊2000 * |p.ofLp 2| / 2048⌋₊ + 16) + 1) * 1024 ∧ 2000 * |p.ofLp 2| + 32768 - (2 * (↑⌊2000 * |p.ofLp 2| / 2048⌋₊ + 16) + 1) * 1024 ≤ 2 ^ 10 -/ constructor <;> linarith
    have := H.2.2.2.2.1 (32*x+y) (by omega) z d c hc
    --> this : otree c 10 ((32 * x + y) / 32) ((32 * x + y) % 32) (z + 16) = 0
    rw [show (32*x+y)/32 = x by omega, show (32*x+y)%32 = y by omega] at this
    --> this : otree c 10 x y (z + 16) = 0
    exact tree_good H hc p 10 x y _ this hx hy hz
  --> h : ∃ k, 16.384 ≤ |p.ofLp k|
  obtain ⟨k, h⟩ := h
  --> k : Fin 3;  h : 16.384 ≤ |p.ofLp k|
  intro hp g u
  --> hp : ∀ (A : ℕ), p - Rc A ≠ 0;  g : Space;  u : ℝ
  --> ⊢ 0 ≤ (1 - ∑ A ∈ range 12, rQ c A 1 ‖p - Rc A‖) * ‖g‖ ^ 2 - 2 * u * inner ℝ g (∑ A ∈ range 12, rJ c A ‖p - Rc A‖ • nv (p - Rc A)) + (-2 * mu c - ∑ A ∈ range 12, rQ c A 0 ‖p - Rc A‖) * u ^ 2
  have t q A (hA : A ∈ range 12) : rQ c A q ‖p-Rc A‖ ≤ rb c A q 16384 := by
    have := rb_le H hc (mem_range.1 hA) (norm_pos_iff.2 (hp A)) q
    --> this : rQ c A q ‖p - Rc A‖ ≤ rb c A q (min ⌊2000 * ‖p - Rc A‖⌋₊ 16384)
    rwa [min_eq_right (Nat.le_floor _)] at this
    --> ⊢ ↑16384 ≤ 2000 * ‖p - Rc A‖
    have a : |p k - (ci A k - 32768)/2000| ≤ _ := PiLp.norm_apply_le (p-Rc A) k
    --> a : |p.ofLp k - (↑(ci A ↑k) - 32768) / 2000| ≤ ‖p - Rc A‖
    have b : (16384:ℝ) ≤ ci A k ∧ (ci A k:ℝ) ≤ 49152 := by exact_mod_cast H.2.1 A (mem_range.1 hA) k k.2
    rw [abs_le] at a; push_cast
    --> a : -‖p - Rc A‖ ≤ p.ofLp k - (↑(ci A ↑k) - 32768) / 2000 ∧ p.ofLp k - (↑(ci A ↑k) - 32768) / 2000 ≤ ‖p - Rc A‖
    --> ⊢ 16384 ≤ 2000 * ‖p - Rc A‖
    rcases le_abs.1 h with h | h <;> linarith
  have z q A (h : q ≠ 0) : rb c A q 16384 = 0 := by rw [rb, if_pos le_rfl, if_neg h]
  have a : ∑ A ∈ range 12, rJ c A ‖p-Rc A‖ • nv (p-Rc A) = 0 := sum_eq_zero fun A hA => by
    --> A : ℕ;  hA : A ∈ range 12  ⊢ rJ c A ‖p - Rc A‖ • nv (p - Rc A) = 0
    have a : rJ c A _ ≤ _ := t 2 A hA
    --> a : rJ c A ‖p - Rc A‖ ≤ rb c A 2 16384
    have b : -rJ c A _ ≤ _ := t 3 A hA
    --> b : -rJ c A ‖p - Rc A‖ ≤ rb c A 3 16384
    rw [z _ _ (by norm_num)] at a b
    --> a : rJ c A ‖p - Rc A‖ ≤ 0;  b : -rJ c A ‖p - Rc A‖ ≤ 0
    rw [le_antisymm a (by linarith), zero_smul]
  have b := sum_nonpos fun A hA => (t 1 A hA).trans (z 1 A one_ne_zero).le
  --> b : ∑ i ∈ range 12, rQ c i 1 ‖p - Rc i‖ ≤ 0
  have d := (sum_le_sum (t 0)).trans (H.2.2.2.1 c hc)
  --> d : ∑ i ∈ range 12, rQ c i 0 ‖p - Rc i‖ ≤ -2 * mu c
  rw [a, inner_zero_right, mul_zero, sub_zero]
  --> ⊢ 0 ≤ (1 - ∑ A ∈ range 12, rQ c A 1 ‖p - Rc A‖) * ‖g‖ ^ 2 + (-2 * mu c - ∑ A ∈ range 12, rQ c A 0 ‖p - Rc A‖) * u ^ 2
  exact add_nonneg (mul_nonneg (by linarith) (sq_nonneg _)) (mul_nonneg (by linarith) (sq_nonneg _))
omit H
def sid : Slice Space Space := ⟨.id ℝ _, .id ℝ _, fun _ => rfl⟩
def rad (v : ℕ → ℝ) (A : ℕ) (x : Space) := rP v ‖x - Rc A‖
@[fun_prop] lemma rad_t (v A) : Tempered (rad v A) := by unfold rad rP PL; /-> ⊢ Tempered fun x => ∑ k ∈ range 10000, (v k - v (k + 1)) * max 0 (min 1 (↑k + 1 - 2000 * ‖x - Rc A‖)) -/ fun_prop
lemma rad_gr {v : ℕ → ℝ} (hv : ∀ k, 10000 ≤ k → v k = 0) (A) :
    ∀ᵐ x, gr sid (rad v A) x = rD v ‖x-Rc A‖ • nv (x-Rc A) := by
  filter_upwards [(rad_t v A).ae_differentiableAt, slice_ne sid (Rc A), slice_off sid (Rc A) 2000 (by norm_num)] with x a b o
  --> x : Space;  a : DifferentiableAt ℝ (rad v A) x;  b : sid.get x - Rc A ≠ 0
  --> o : Off (2000 * ‖sid.get x - Rc A‖)
  refine ext_inner_right ℝ fun w => ?_
  --> w : Space  ⊢ inner ℝ (gr sid (rad v A) x) w = inner ℝ (rD v ‖x - Rc A‖ • nv (x - Rc A)) w
  rw [← pd_gr, real_inner_smul_left]
  --> ⊢ pd (sid.embed w) (rad v A) x = rD v ‖x - Rc A‖ * inner ℝ (nv (x - Rc A)) w
  apply pd_of_line a
  --> ⊢ HasDerivAt (fun t => rad v A (x + t • sid.embed w)) (rD v ‖x - Rc A‖ * inner ℝ (nv (x - Rc A)) w) 0
  have d := (d_norm (y := x-Rc A) b w).const_mul 2000
  --> d : HasDerivAt (fun y => 2000 * ‖x - Rc A + y • w‖) (2000 * inner ℝ (nv (x - Rc A)) w) 0
  have e := Off.ev (by simpa [sid] using o) d
  --> e : ∀ᶠ (t : ℝ) in 𝓝 0, ↑⌊2000 * ‖x - Rc A + 0 • w‖⌋₊ ≤ 2000 * ‖x - Rc A + t • w‖ ∧ 2000 * ‖x - Rc A + t • w‖ ≤ ↑⌊2000 * ‖x - Rc A + 0 • w‖⌋₊ + 1
  simp only [zero_smul, add_zero] at e
  --> e : ∀ᶠ (t : ℝ) in 𝓝 0, ↑⌊2000 * ‖x - Rc A‖⌋₊ ≤ 2000 * ‖x - Rc A + t • w‖ ∧ 2000 * ‖x - Rc A + t • w‖ ≤ ↑⌊2000 * ‖x - Rc A‖⌋₊ + 1
  refine ((((d.sub_const (⌊2000*‖x-Rc A‖⌋₊:ℝ)).const_mul (v (⌊2000*‖x-Rc A‖⌋₊+1) - v ⌊2000*‖x-Rc A‖⌋₊)).const_add (v ⌊2000*‖x-Rc A‖⌋₊)).congr_deriv (by unfold rD; ring)).congr_of_eventuallyEq ?_
  --> ⊢ … =ᶠ[𝓝 0] fun x_1 => v ⌊2000 * ‖x - Rc A‖⌋₊ + (v (⌊2000 * ‖x - Rc A‖⌋₊ + 1) - v ⌊2000 * ‖x - Rc A‖⌋₊) * (2000 * ‖x - Rc A + x_1 • w‖ - ↑⌊2000 * ‖x - Rc A‖⌋₊)
  filter_upwards [e] with t h
  --> t : ℝ
  --> h : ↑⌊2000 * ‖x - Rc A‖⌋₊ ≤ 2000 * ‖x - Rc A + t • w‖ ∧ 2000 * ‖x - Rc A + t • w‖ ≤ ↑⌊2000 * ‖x - Rc A‖⌋₊ + 1
  --> ⊢ rad v A (x + t • sid.embed w) = v ⌊2000 * ‖x - Rc A‖⌋₊ + … * (2000 * ‖x - Rc A + t • w‖ - ↑⌊2000 * ‖x - Rc A‖⌋₊)
  rw [← PL_eq hv h.1 h.2, ← add_sub_right_comm]; /-> ⊢ rad v A (x + t • sid.embed w) = PL 10000 v (2000 * ‖x + t • w - Rc A‖) -/ rfl
def hy (A : ℕ) (f : Space → ℝ) (x : Space) := (∑ k, pd (unit k) f x * pd (unit k) f x / 2 + -zp A / ‖x-Rc A‖ * (f x * f x)) + zp A^2/8 * f x^2
lemma kin_gr (f : Space → ℝ) (x) : ∑ k, pd (unit k) f x * pd (unit k) f x / 2 = ‖gr sid f x‖^2/2 := by
  rw [nsq, sum_div]; simp only [sq]; /-> ⊢ ∑ k, pd (unit k) f x * pd (unit k) f x / 2 = ∑ x_1, (gr sid f x).ofLp x_1 * (gr sid f x).ofLp x_1 / 2 -/ rfl
lemma count (H : Cnt.Facts) (hc : c < 9) {V : Space → ℝ} (hV : Weight V)
    (hle : ∀ x, (∀ A, x - Rc A ≠ 0) → ∑ A ∈ range 12, (vA c A ‖x-Rc A‖ - 1.001*nuZ A/‖x-Rc A‖) ≤ V x) :
    FewBelow Trial (form₁ V) (mu c) 2 := by
  refine fewBelow_trial hV ((isL2Form_form₁ hV).test.fewBelow (range 2) (fun A x => Real.exp (-zp A*‖x-Rc A‖) * rad (chi c A) A x)
    (fun A _ => by have := zp_pos A; exact Decays₂.memLp (by fun_prop (disch := positivity))) (by simp) fun u hu ho => ?_)
  --> u : Space → ℝ;  hu : Test u
  --> ho : ∀ a ∈ range 2, ∫ (x : Space), Real.exp (-zp a * ‖x - Rc a‖) * rad (chi c a) a x * u x = 0
  --> ⊢ mu c * ∫ (x : Space), u x ^ 2 ≤ form₁ V u u
  let f A x := rad (chi c A) A x * u x
  have ft A : Trial (f A) := by simp only [f]; /-> ⊢ Trial fun x => rad (chi c A) A x * u x -/ fun_prop
  have hi A : Integrable (hy A (f A)) := by have := ft A; generalize f A = g at *; unfold hy; /-> g : Space → ℝ;  this : Trial g  ⊢ Integrable (fun x => ∑ k, pd (unit k) g x * pd (unit k) g x / 2 + -zp A / ‖x - Rc A‖ * (g x * g x) + zp A ^ 2 / 8 * g x ^ 2) volume -/ fun_prop
  have hp A : 0 ≤ ∫ x, hy A (f A) x := by
    have zz := zp_pos A
    --> zz : 0 < zp A
    have o : ∫ x, Real.exp (-zp A*‖x-Rc A‖) * f A x = 0 := by
      by_cases h : A < 2
      --> h : A < 2
      · simpa only [mul_assoc] using ho A (mem_range.2 h)
      --> h : ¬A < 2
      · have : chi c A = fun _ => 0 := by ext k; /-> k : ℕ  ⊢ chi c A k = 0 -/ simp only [chi, h, false_and, if_false]
        --> this : chi c A = fun x => 0
        simp [f, rad, rP, PL, this]
    have g := ft A
    --> g : Trial (f A)
    generalize f A = w at *
    --> w : Space → ℝ;  o : ∫ (x : Space), Real.exp (-zp A * ‖x - Rc A‖) * w x = 0;  g : Trial w
    --> ⊢ 0 ≤ ∫ (x : Space), hy A w x
    have := g.le_form₁ (v := fun x => -zp A/‖x-Rc A‖) (s := {()}) (u := fun _ x => Real.exp (-zp A*‖x-Rc A‖))
      (c := fun _ => 3*zp A^5/(8*Real.pi)) (e := -zp A^2/8) (by fun_prop) (fun _ _ => by fun_prop (disch := positivity))
      (fun g hg => by rw [sum_singleton]; /-> g : Space → ℝ;  hg : Test g  ⊢ (-zp A ^ 2 / 8 * ∫ (x : Space), g x ^ 2) - 3 * zp A ^ 5 / (8 * Real.pi) * (∫ (x : Space), Real.exp (-zp A * ‖x - Rc A‖) * g x) ^ 2 ≤ form₁ (fun x => -zp A / ‖x - Rc A‖) g g -/ exact hydrogen_gap zz _ hg)
    --> this : (-zp A ^ 2 / 8 * ∫ (x : Space), w x ^ 2) - ∑ a ∈ {()}, 3 * zp A ^ 5 / (8 * Real.pi) * (∫ (x : Space), Real.exp (-zp A * ‖x - Rc A‖) * w x) ^ 2 ≤ form₁ (fun x => -zp A / ‖x - Rc A‖) w w
    rw [sum_singleton, o, form₁] at this
    --> this : … - 3 * zp A ^ 5 / (8 * Real.pi) * 0 ^ 2 ≤ ∫ (x : Space), ∑ k, pd (unit k) w x * pd (unit k) w x / 2 + -zp A / ‖x - Rc A‖ * (w x * w x)
    unfold hy; rw [integral_add (by fun_prop) (by fun_prop), integral_const_mul]; /-> ⊢ 0 ≤ (∫ (a : Space), ∑ k, pd (unit k) w a * pd (unit k) w a / 2 + -zp A / ‖a - Rc A‖ * (w a * w a)) + zp A ^ 2 / 8 * ∫ (a : Space), w a ^ 2 -/ linarith
  have z := (Z0.sum (range 12) fun A => div1 sid (Rc A) hu (rad_t (jj c A) A)).mul (-1/2)
  --> z : Z0 fun x => -1 / 2 * ∑ i ∈ range 12, (2 * rad (jj c i) i x * u x * inner ℝ (gr sid u x) (nv (sid.get x - Rc i)) + (inner ℝ (gr sid (rad (jj c i) i) x) (nv (sid.get x - Rc i)) + 2 / ‖sid.get x - Rc i‖ * rad (jj c i) i x) * u x ^ 2)
  have i1 := integrable_finsetSum (range 12) fun A _ => hi A
  --> i1 : Integrable (fun a => ∑ i ∈ range 12, hy i (f i) a) volume
  have key : ∫ x, (∑ A ∈ range 12, hy A (f A) x + mu c * u x^2) ≤ form₁ V u u := by
    refine z.le (i1.add (by fun_prop)) (by fun_prop) ?_
    --> ⊢ ∀ᵐ (x : Space), … ≤ ∑ k, pd (unit k) u x * pd (unit k) u x / 2 + V x * (u x * u x) + -1 / 2 * ∑ i ∈ range 12, (2 * rad (jj c i) i x * u x * inner ℝ (gr sid u x) (nv (sid.get x - Rc i)) + (inner ℝ (gr sid (rad (jj c i) i) x) (nv (sid.get x - Rc i)) + 2 / ‖sid.get x - Rc i‖ * rad (jj c i) i x) * u x ^ 2)
    filter_upwards [ae_all_iff.2 fun A => slice_ne sid (Rc A), ae_all_iff.2 fun A => rad_gr (chi0 c A) A,
      ae_all_iff.2 fun A => rad_gr (jj0 c A) A, ae_all_iff.2 fun A => (rad_t (chi c A) A).ae_differentiableAt, hu.trial.ae_differentiableAt] with x n g1 g2 d1 d2
    --> x : Space;  n : ∀ (i : ℕ), sid.get x - Rc i ≠ 0
    --> g1 : ∀ (i : ℕ), gr sid (rad (chi c i) i) x = rD (chi c i) ‖x - Rc i‖ • nv (x - Rc i)
    --> g2 : ∀ (i : ℕ), gr sid (rad (jj c i) i) x = rD (jj c i) ‖x - Rc i‖ • nv (x - Rc i)
    --> d1 : ∀ (i : ℕ), DifferentiableAt ℝ (rad (chi c i) i) x;  d2 : DifferentiableAt ℝ u x
    simp only [show sid.get x = x from rfl] at n ⊢
    --> n : ∀ (i : ℕ), x - Rc i ≠ 0
    --> ⊢ … ≤ … + -1 / 2 * ∑ x_1 ∈ range 12, (2 * rad (jj c x_1) x_1 x * u x * inner ℝ (gr sid u x) (nv (x - Rc x_1)) + (inner ℝ (gr sid (rad (jj c x_1) x_1) x) (nv (x - Rc x_1)) + 2 / ‖x - Rc x_1‖ * rad (jj c x_1) x_1 x) * u x ^ 2)
    have G := all_good H hc x n (gr sid u x) (u x)
    --> G : 0 ≤ (1 - ∑ A ∈ range 12, rQ c A 1 ‖x - Rc A‖) * ‖gr sid u x‖ ^ 2 - 2 * u x * inner ℝ (gr sid u x) (∑ A ∈ range 12, rJ c A ‖x - Rc A‖ • nv (x - Rc A)) + (-2 * mu c - ∑ A ∈ range 12, rQ c A 0 ‖x - Rc A‖) * u x ^ 2
    have L := mul_le_mul_of_nonneg_right (hle x n) (sq_nonneg (u x))
    --> L : (∑ A ∈ range 12, (vA c A ‖x - Rc A‖ - 1.001 * nuZ A / ‖x - Rc A‖)) * u x ^ 2 ≤ V x * u x ^ 2
    have e A : 2*hy A (f A) x + (2*rad (jj c A) A x*u x*inner ℝ (gr sid u x) (nv (x-Rc A)) +
        (inner ℝ (gr sid (rad (jj c A) A) x) (nv (x-Rc A)) + 2/‖x-Rc A‖*rad (jj c A) A x)*u x^2) =
        rQ c A 1 ‖x-Rc A‖*‖gr sid u x‖^2 + 2*u x*inner ℝ (gr sid u x) (rJ c A ‖x-Rc A‖ • nv (x-Rc A)) + rQ c A 0 ‖x-Rc A‖*u x^2
        + (vA c A ‖x-Rc A‖ - 1.001*nuZ A/‖x-Rc A‖)*(2*u x^2) := by
      have : gr sid (f A) x = rad (chi c A) A x • gr sid u x + u x • gr sid (rad (chi c A) A) x := by
        ext k; simp [gr, f, pd_mul (d1 A) d2]; /-> k : Fin 3  ⊢ pd (sid.embed (unit k)) (rad (chi c A) A) x * u x + rad (chi c A) A x * pd (sid.embed (unit k)) u x = rad (chi c A) A x * pd (sid.embed (unit k)) u x + u x * pd (sid.embed (unit k)) (rad (chi c A) A) x -/ ring
      rw [hy, kin_gr, this, g1, g2, norm_add_sq_real]
      --> ⊢ 2 * ((‖rad (chi c A) A x • gr sid u x‖ ^ 2 + 2 * inner ℝ (rad (chi c A) A x • gr sid u x) (u x • rD (chi c A) ‖x - Rc A‖ • nv (x - Rc A)) + ‖u x • rD (chi c A) ‖x - Rc A‖ • nv (x - Rc A)‖ ^ 2) / 2 + -zp A / ‖x - Rc A‖ * (f A x * f A x) + zp A ^ 2 / 8 * f A x ^ 2) + (… + (inner ℝ (rD (jj c A) ‖x - Rc A‖ • nv (x - Rc A)) (nv (x - Rc A)) + 2 / ‖x - Rc A‖ * rad (jj c A) A x) * u x ^ 2) = …
      simp only [norm_smul, mul_pow, Real.norm_eq_abs, sq_abs, real_inner_smul_left, real_inner_smul_right, nv_norm (n A), nv_self (n A),
        rQ, one_ne_zero, if_true, if_false, rF, rJ, rad, f]
      ring
    have E := sum_congr (rfl : range 12 = _) fun A _ => e A
    rw [sum_add_distrib, ← mul_sum] at E
    conv_rhs at E => simp only [sum_add_distrib, ← mul_sum, ← sum_mul, ← inner_sum]
    rw [kin_gr]; /-> ⊢ … ≤ ‖gr sid u x‖ ^ 2 / 2 + V x * (u x * u x) + … -/ linarith
  rw [integral_add i1 (by fun_prop), integral_finsetSum _ fun A _ => hi A, integral_const_mul] at key
  --> key : (∑ i ∈ range 12, ∫ (a : Space), hy i (f i) a) + mu c * ∫ (a : Space), u a ^ 2 ≤ form₁ V u u
  linarith [sum_nonneg (s := range 12) fun A _ => hp A]
end W
end
end

-- Module Leh
def Leh.Facts : Prop :=
  (∀ «p» : ℕ, «p» < (22 : ℕ) → ((0 : ℝ) < (Numerics.«ua» «p»))) ∧
  (∀ «t» : ℕ, «t» < (40 : ℕ) → (((0 : ℝ) < (Numerics.«gb» «t»)) ∧ ((0 : ℝ) ≤ (Numerics.«gw» «t»)))) ∧
  (∀ «c» : ℕ, «c» < (9 : ℕ) → (Numerics.psd (2 : ℕ) fun «A» «B» : ℕ => ((-(Numerics.«ru» «c» «A» «B»)) - (Nat.cast (if («A» = «B») then (1 : ℕ) else (0 : ℕ)) : ℝ)))) ∧
  True
section
noncomputable section
open QM Numerics Finset Filter Topology
namespace W
lemma gto0 (a A x) : gto a A 0 x = Real.exp (-a*‖x-A‖^2) := by simp [gto]
lemma ex0 (h u v) : qm_expansion 0 0 0 h u v = 1 := by rw [qm_expansion]; simp
lemma exp3 (m : ℝ) (A B : Space) : Real.exp (m*‖A-B‖^2) = Real.exp (m*(A 0-B 0)^2)*Real.exp (m*(A 1-B 1)^2)*Real.exp (m*(A 2-B 2)^2) := by
  simp [nsq, Fin.sum_univ_three, mul_add, Real.exp_add]
lemma sov_eq {a b : ℝ} (h : 0 < a+b) (A B) : ∫ x, gto a A 0 x * gto b B 0 x = sov a b (‖A-B‖^2) := by
  rw [gto_overlap h, sov, exp3]; simp only [Fin.prod_univ_three, qm_overlap, qm_product, Pi.zero_apply, ex0]; ring
lemma symsum (c : ℕ → ℝ) (f : ℕ → ℕ → ℝ) (h : ∀ i j, f i j = f j i) (n) :
    ∑ i ∈ range n, ∑ j ∈ range n, c i*f i j*c j = ∑ i ∈ range n, c i*(f i i*c i + 2*∑ j ∈ range i, f i j*c j) := by
  induction n with
  --> ⊢ ∑ i ∈ range 0, ∑ j ∈ range 0, c i * f i j * c j = ∑ i ∈ range 0, …
  | zero => simp
  | succ n ih =>
    --> ih : ∑ i ∈ range n, ∑ j ∈ range n, c i * f i j * c j = ∑ i ∈ range n, c i * (f i i * c i + 2 * ∑ j ∈ range i, f i j * c j)
    --> ⊢ ∑ i ∈ range (n + 1), ∑ j ∈ range (n + 1), c i * f i j * c j = ∑ i ∈ range (n + 1), …
    have e i : c i*f i n*c n = c n*f n i*c i := by rw [h]; /-> ⊢ c i * f n i * c n = c n * f n i * c i -/ ring
    simp only [sum_range_succ, sum_add_distrib, ih]
    --> ⊢ ∑ i ∈ range n, … + ∑ j ∈ range n, c n * f n j * c j + (∑ x ∈ range n, c x * f x n * c n + c n * f n n * c n) = ∑ i ∈ range n, c i * (f i i * c i + 2 * ∑ j ∈ range i, f i j * c j) + c n * (f n n * c n + 2 * ∑ j ∈ range n, f n j * c j)
    rw [sum_congr rfl fun i _ => e i]; simp only [mul_assoc, ← mul_sum]; /-> ⊢ … + c n * ∑ i ∈ range n, f n i * c i + (c n * ∑ i ∈ range n, f n i * c i + c n * (f n n * c n)) = … -/ ring
def VV (c : ℕ) (x : Space) := ∑ i ∈ range 326, Vw c i * Real.exp (-Vb i*‖x-Rc (Vc i)‖^2)
def tg (A t p : ℕ) := gto (ta t p) (pt fun k => tP A t k p) fun k => tl t k
def res (c A : ℕ) (x : Space) := ∑ t ∈ range 7260, tc c A (t/22) (t%22) * tg A (t/22) (t%22) x
def uu (c A : ℕ) (x : Space) := ∑ p ∈ range 22, uc c A p * tg A 0 p x
lemma tl0 {t} (h : 4 ≤ t) : (fun k : Fin 3 => tl t k) = 0 := by ext k; rw [tl, if_neg (by omega)]; /-> k : Fin 3  ⊢ 0 = 0 k -/ rfl
lemma tg0 (A p) : tg A 0 p = gto (ua p) (Rc A) 0 := by simp [tg, ta, tP, tl, Rc]; /-> ⊢ (gto (ua p) (pt fun k => cX A k) fun k => 0) = gto (ua p) (pt (cX A)) 0 -/ rfl
variable (H : Cnt.Facts) (G : Leh.Facts) {c p q t s : ℕ}
include H G
lemma Vb_pos (i) : 0 < Vb i := by
  unfold Vb; split_ifs with h
  --> h : i < 166  ⊢ 0 < vb i
  exacts [H.1 i h, (G.2.1 _ (by omega)).1]
lemma ta_pos (hp : p < 22) (t) : 0 < ta t p := by
  have := G.1 p hp; have := Vb_pos H G (t-4); unfold ta; /-> this✝ : 0 < ua p;  this : 0 < Vb (t - 4)  ⊢ 0 < if t < 4 then ua p else ua p + Vb (t - 4) -/ split_ifs <;> linarith
lemma tg_t (hp : p < 22) (A t) : Trial (tg A t p) := trial_gto (ta_pos H G hp t)
lemma VV_t (c) : Trial (VV c) := Trial.sum _ fun i _ => by have := Vb_pos H G i; /-> this : 0 < Vb i  ⊢ Trial fun x => Vw c i * Real.exp (-Vb i * ‖x - Rc (Vc i)‖ ^ 2) -/ fun_prop (disch := positivity)
lemma res_t (c A) : Trial (res c A) := Trial.sum _ fun i _ => by have := tg_t H G (p := i%22) (by omega) A (i/22); /-> this : Trial (tg A (i / 22) (i % 22))  ⊢ Trial fun x => tc c A (i / 22) (i % 22) * tg A (i / 22) (i % 22) x -/ fun_prop
lemma uu_t (c A) : Trial (uu c A) := Trial.sum _ fun i hi => by have := tg_t H G (mem_range.1 hi) A 0; /-> this : Trial (tg A 0 i)  ⊢ Trial fun x => uc c A i * tg A 0 i x -/ fun_prop
lemma tov_eq (hp : p < 22) (hq : q < 22) (A B) : ∫ x, tg A t p x * tg B s q x = tov A t p B s q := by
  have := add_pos (ta_pos H G hp t) (ta_pos H G hq s)
  --> this : 0 < ta t p + ta s q
  unfold tg tov; split_ifs with h
  --> h : 4 ≤ t ∧ 4 ≤ s
  --> ⊢ ∫ (x : Space), gto (ta t p) (pt fun k => tP A t k p) (fun k => tl t ↑k) x * gto (ta s q) (pt fun k => tP B s k q) (fun k => tl s ↑k) x = sov (ta t p) (ta s q) (∑ k ∈ range 3, (tP A t k p - tP B s k q) ^ 2)
  · rw [tl0 h.1, tl0 h.2, sov_eq this, pt_sq]
  --> h : ¬(4 ≤ t ∧ 4 ≤ s)
  --> ⊢ ∫ (x : Space), gto (ta t p) (pt fun k => tP A t k p) (fun k => tl t ↑k) x * gto (ta s q) (pt fun k => tP B s k q) (fun k => tl s ↑k) x = ∏ k ∈ range 3, qm_overlap (ta t p) (tP A t k p) (tl t k) (ta s q) (tP B s k q) (tl s k)
  · rw [gto_overlap this, Finset.prod_range]; /-> ⊢ ∏ k, qm_overlap (ta t p) ((pt fun k => tP A t k p).ofLp k) (tl t ↑k) (ta s q) ((pt fun k => tP B s k q).ofLp k) (tl s ↑k) = ∏ i, qm_overlap (ta t p) (tP A t (↑i) p) (tl t ↑i) (ta s q) (tP B s (↑i) q) (tl s ↑i) -/ rfl
lemma tg_i (hp : p < 22) (hq : q < 22) (A B) : Integrable fun x => tg A t p x * tg B s q x := by
  have := tg_t H G hp A t; have := tg_t H G hq B s; /-> this✝ : Trial (tg A t p);  this : Trial (tg B s q) -/ fun_prop
lemma rn_eq (c A) : ∫ x, res c A x^2 = rn c A := by
  simp only [sq, res, rn]
  --> ⊢ ∫ (x : Space), (∑ t ∈ range 7260, tc c A (t / 22) (t % 22) * tg A (t / 22) (t % 22) x) * ∑ t ∈ range 7260, tc c A (t / 22) (t % 22) * tg A (t / 22) (t % 22) x = ∑ t ∈ range 7260, tc c A (t / 22) (t % 22) * (tov A (t / 22) (t % 22) A (t / 22) (t % 22) * tc c A (t / 22) (t % 22) + 2 * ∑ s ∈ range t, tov A (t / 22) (t % 22) A (s / 22) (s % 22) * tc c A (s / 22) (s % 22))
  rw [integral_sum_mul_sum _ _ _ _ fun i _ j _ => tg_i H G (by omega) (by omega) _ _]
  --> ⊢ ∑ i ∈ range 7260, ∑ j ∈ range 7260, (tc c A (i / 22) (i % 22) * ∫ (x : Space), tg A (i / 22) (i % 22) x * tg A (j / 22) (j % 22) x) * tc c A (j / 22) (j % 22) = …
  rw [symsum _ _ fun i j => integral_congr_ae (.of_forall fun x => mul_comm _ _)]
  --> ⊢ ∑ i ∈ range 7260, tc c A (i / 22) (i % 22) * ((∫ (a : Space), tg A (i / 22) (i % 22) a * tg A (i / 22) (i % 22) a) * tc c A (i / 22) (i % 22) + 2 * ∑ j ∈ range i, (∫ (a : Space), tg A (i / 22) (i % 22) a * tg A (j / 22) (j % 22) a) * tc c A (j / 22) (j % 22)) = …
  have m (i : ℕ) : i%22 < 22 := by omega
  simp only [tov_eq H G (m _) (m _)]
lemma ru_eq (c A B) : ∫ x, res c A x * uu c B x = ru c A B := by
  simp only [uu, res, ru]
  --> ⊢ ∫ (x : Space), (∑ t ∈ range 7260, tc c A (t / 22) (t % 22) * tg A (t / 22) (t % 22) x) * ∑ p ∈ range 22, uc c B p * tg B 0 p x = ∑ t ∈ range 7260, ∑ q ∈ range 22, tc c A (t / 22) (t % 22) * tov A (t / 22) (t % 22) B 0 q * uc c B q
  rw [integral_sum_mul_sum _ _ _ _ fun i _ j h => tg_i H G (by omega) (mem_range.1 h) _ _]
  --> ⊢ ∑ i ∈ range 7260, ∑ j ∈ range 22, (tc c A (i / 22) (i % 22) * ∫ (x : Space), tg A (i / 22) (i % 22) x * tg B 0 j x) * uc c B j = …
  exact sum_congr rfl fun i _ => sum_congr rfl fun j h => by rw [tov_eq H G (by omega) (mem_range.1 h)]
lemma sends1 (hp : p < 22) (c A x) : uc c A p * (-lap (tg A 0 p) x/2 + (VV c x - mu c) * tg A 0 p x) = ∑ t ∈ range 330, tc c A t p * tg A t p x := by
  have e i : tc c A (4+i) p * tg A (4+i) p x = uc c A p * tg A 0 p x * (Vw c i * Real.exp (-Vb i*‖x-Rc (Vc i)‖^2)) := by
    have := add_pos (G.1 p hp) (Vb_pos H G i)
    --> this : 0 < ua p + Vb i
    rw [tg0, tg, tl0 (by omega)]
    --> ⊢ tc c A (4 + i) p * gto (ta (4 + i) p) (pt fun k => tP A (4 + i) k p) 0 x = uc c A p * gto (ua p) (Rc A) 0 x * …
    simp only [gto0, tc, ta, tP, show ¬ 4+i < 4 by omega, if_false, Nat.add_sub_cancel_left]
    --> ⊢ uc c A p * (Vw c i * Real.exp (-(ua p * Vb i / (ua p + Vb i)) * cD A (Vc i))) * Real.exp (-(ua p + Vb i) * ‖x - pt fun k => (ua p * cX A k + Vb i * cX (Vc i) k) / (ua p + Vb i)‖ ^ 2) = uc c A p * Real.exp (-ua p * ‖x - Rc A‖ ^ 2) * …
    have k (a b x y z w : ℝ) (h : x+y = z+w) : a*(b*Real.exp x)*Real.exp y = a*Real.exp z*(b*Real.exp w) := by
      have := congrArg Real.exp h; rw [Real.exp_add, Real.exp_add] at this; /-> this : Real.exp x * Real.exp y = Real.exp z * Real.exp w -/ linear_combination a*b*this
    apply k
    --> ⊢ -(ua p * Vb i / (ua p + Vb i)) * cD A (Vc i) + -(ua p + Vb i) * … = -ua p * ‖x - Rc A‖ ^ 2 + -Vb i * ‖x - Rc (Vc i)‖ ^ 2
    rw [← Rc_sq]; simp only [nsq, Fin.sum_univ_three, PiLp.sub_apply, Rc, pt]; field_simp; ring
  rw [sum_range_add _ 4 326]; simp only [e]; rw [← mul_sum, ← VV, tg0, lap_gto]
  --> ⊢ uc c A p * (-(fun x => ∑ k, (↑(0 k) * (↑(0 k) - 1) * gto (ua p) (Rc A) (Function.update 0 k (0 k - 2)) x - 2 * ua p * (2 * ↑(0 k) + 1) * gto (ua p) (Rc A) 0 x + 4 * ua p ^ 2 * gto (ua p) (Rc A) (Function.update 0 k (0 k + 2)) x)) x / 2 + (VV c x - mu c) * gto (ua p) (Rc A) 0 x) = ∑ x_1 ∈ range 4, tc c A x_1 p * tg A x_1 p x + uc c A p * gto (ua p) (Rc A) 0 x * VV c x
  simp [sum_range_succ, tc, tg, ta, tP, tl, gto, Fin.sum_univ_three, Fin.prod_univ_three, Rc]
  ring
lemma sends (c A) {f} (hf : Trial f) : form₁ (VV c) (uu c A) f = ∫ x, (res c A x + mu c * uu c A x) * f x := by
  have hv := VV_t H G c
  --> hv : Trial (VV c)
  have l p (hp : p ∈ range 22) : Trial (lap (tg A 0 p)) := by
    have := G.1 p (mem_range.1 hp)
    --> this : 0 < ua p
    have := fun l => trial_gto (A := Rc A) (l := l) this
    --> this : ∀ (l : Fin 3 → ℕ), Trial (gto (ua p) (Rc A) l)
    rw [tg0, lap_gto]; /-> ⊢ Trial fun x => ∑ k, (↑(0 k) * (↑(0 k) - 1) * gto (ua p) (Rc A) (Function.update 0 k (0 k - 2)) x - 2 * ua p * (2 * ↑(0 k) + 1) * gto (ua p) (Rc A) 0 x + 4 * ua p ^ 2 * gto (ua p) (Rc A) (Function.update 0 k (0 k + 2)) x) -/ fun_prop
  unfold uu
  --> ⊢ form₁ (VV c) (fun x => ∑ p ∈ range 22, uc c A p * tg A 0 p x) f = ∫ (x : Space), (res c A x + mu c * ∑ p ∈ range 22, uc c A p * tg A 0 p x) * f x
  rw [form₁_sum (by fun_prop) _ _ (fun p hp => tg_t H G (mem_range.1 hp) A 0) hf]
  --> ⊢ ∑ i ∈ range 22, uc c A i * form₁ (VV c) (tg A 0 i) f = …
  trans ∑ p ∈ range 22, ∫ x, uc c A p * ((-lap (tg A 0 p) x/2 + VV c x * tg A 0 p x) * f x)
  --> ⊢ … = ∑ p ∈ range 22, ∫ (x : Space), uc c A p * ((-lap (tg A 0 p) x / 2 + VV c x * tg A 0 p x) * f x)
  · refine sum_congr rfl fun p hp => ?_
    --> p : ℕ;  hp : p ∈ range 22  ⊢ uc c A p * form₁ (VV c) (tg A 0 p) f = …
    have := l p hp; have t := tg_t H G (mem_range.1 hp) A 0
    --> this : Trial (lap (tg A 0 p));  t : Trial (tg A 0 p)
    rw [integral_const_mul, green₁ [] (by fun_prop) t hf (h := fun x => -lap (tg A 0 p) x/2 + VV c x * tg A 0 p x) (by fun_prop) ?_ (fun _ _ => rfl)]
    --> ⊢ ∀ x ∉ [], ContDiffAt ℝ 2 (tg A 0 p) x
    intro x _; rw [tg0, funext (gto0 _ _)]; simp only [nsq]; /-> x : Space;  a✝ : x ∉ []  ⊢ ContDiffAt ℝ 2 (fun x => Real.exp (-ua p * ∑ x_1, (x - Rc A).ofLp x_1 ^ 2)) x -/ fun_prop
  --> ⊢ ∑ p ∈ range 22, ∫ (x : Space), uc c A p * ((-lap (tg A 0 p) x / 2 + VV c x * tg A 0 p x) * f x) = …
  rw [← integral_finsetSum _ fun p hp => by have := l p hp; have t := tg_t H G (mem_range.1 hp) A 0; /-> p : ℕ;  hp : p ∈ range 22;  this : Trial (lap (tg A 0 p));  t : Trial (tg A 0 p)  ⊢ Integrable (fun x => uc c A p * ((-lap (tg A 0 p) x / 2 + VV c x * tg A 0 p x) * f x)) volume -/ fun_prop]
  --> ⊢ ∫ (a : Space), ∑ i ∈ range 22, uc c A i * ((-lap (tg A 0 i) a / 2 + VV c a * tg A 0 i a) * f a) = …
  refine integral_congr_ae (.of_forall fun x => ?_)
  --> x : Space  ⊢ (fun a => …) x = (fun x => …) x
  simp only [res]
  --> ⊢ ∑ i ∈ range 22, uc c A i * ((-lap (tg A 0 i) x / 2 + VV c x * tg A 0 i x) * f x) = (∑ t ∈ range 7260, tc c A (t / 22) (t % 22) * tg A (t / 22) (t % 22) x + …) * f x
  rw [sum_range_div_mod 330 22 fun t p => tc c A t p * tg A t p x, sum_comm, mul_sum, ← sum_add_distrib, sum_mul]
  --> ⊢ … = ∑ i ∈ range 22, (∑ x_1 ∈ range 330, tc c A x_1 i * tg A x_1 i x + mu c * (uc c A i * tg A 0 i x)) * f x
  refine sum_congr rfl fun p hp => ?_
  --> p : ℕ;  hp : p ∈ range 22
  --> ⊢ uc c A p * ((-lap (tg A 0 p) x / 2 + VV c x * tg A 0 p x) * f x) = (∑ x_1 ∈ range 330, tc c A x_1 p * tg A x_1 p x + mu c * (uc c A p * tg A 0 p x)) * f x
  rw [← sends1 H G (mem_range.1 hp)]; /-> ⊢ … = (uc c A p * (-lap (tg A 0 p) x / 2 + (VV c x - mu c) * tg A 0 p x) + mu c * (uc c A p * tg A 0 p x)) * f x -/ ring
lemma leh (hc : c < 9) (few : FewBelow Trial (form₁ (VV c)) (mu c) 2) {f} (hf : Trial f) :
    mu c * (∫ x, f x^2) - ∑ A ∈ range 2, (∫ x, res c A x * f x)^2 ≤ form₁ (VV c) f f := by
  have hv := VV_t H G c; have hr := res_t H G c; have hu := uu_t H G c
  --> hv : Trial (VV c);  hr : ∀ (A : ℕ), Trial (res c A);  hu : ∀ (A : ℕ), Trial (uu c A)
  have := (isL2Form_form₁ (v := VV c) (by fun_prop)).lehmann_operator (u := uu c) (h := fun A x => res c A x + mu c * uu c A x) few
    (fun A _ => ⟨hu A, Decays₂.memLp (by fun_prop), fun f hf => sends H G c A hf⟩)
    (psd_congr (G.2.2.1 c hc) fun A _ B _ => by
      --> A : ℕ;  x✝¹ : A < 2;  B : ℕ;  x✝ : B < 2
      --> ⊢ -ru c A B - ↑(if A = B then 1 else 0) = (mu c * ∫ (x : Space), uu c A x * uu c B x) - form₁ (VV c) (uu c A) (uu c B) - if A = B then 1 else 0
      rw [sends H G c A (hu B), ← ru_eq H G]; simp only [add_mul, mul_assoc]
      --> ⊢ (-∫ (x : Space), res c A x * uu c B x) - ↑(if A = B then 1 else 0) = (… - ∫ (x : Space), res c A x * uu c B x + mu c * (uu c A x * uu c B x)) - if A = B then 1 else 0
      rw [integral_add (by fun_prop) (by fun_prop), integral_const_mul]; split_ifs <;> simp) f hf
  --> this : (mu c * ∫ (x : Space), f x ^ 2) - ∑ i ∈ range 2, (∫ (x : Space), (res c i x + mu c * uu c i x - mu c * uu c i x) * f x) ^ 2 ≤ form₁ (VV c) f f
  simpa only [add_sub_cancel_right] using this
end W
end
end

-- Module Low
def Low.Facts : Prop :=
  (∀ «m» : ℕ, «m» < (6 : ℕ) → (((0 : ℝ) < (Numerics.«sg» «m»)) ∧ (∀ «c» : ℕ, «c» < (9 : ℕ) → ((0 : ℝ) ≤ (Numerics.«kc» «c» «m»))))) ∧
  (∀ «j» : ℕ, «j» < (26 : ℕ) → ((0 : ℝ) ≤ (Numerics.«ws» «j»))) ∧
  (∀ «m» : ℕ, «m» < (10 : ℕ) → (((0 : ℝ) < (Numerics.«wb» «m»)) ∧ (∀ «c» : … (the rest restates the numerics in Lean)
section
noncomputable section
open QM Numerics Finset Filter Topology
namespace W
lemma cover (m : ℕ → ℝ) {r : ℝ} (h : m 0 ≤ r) (n : ℕ) : m n ≤ r ∨ ∃ i < n, m i ≤ r ∧ r ≤ m (i+1) := by
  induction n with
  | zero => exact .inl h
  | succ n ih =>
    rcases ih with a | ⟨i, a, b⟩
    · exact (le_total _ _).imp_right fun b => ⟨n, by omega, a, b⟩
    · exact .inr ⟨i, by omega, b⟩
def gs (n : ℕ) (w b : ℕ → ℝ) (r : ℝ) := ∑ t ∈ range n, w t * Real.exp (-b t*r^2)
section
variable {n : ℕ} {w b : ℕ → ℝ} {r s : ℝ} (h : ∀ t < n, 0 < b t ∧ 0 ≤ w t)
include h
lemma gs_nn : 0 ≤ gs n w b r := sum_nonneg fun t ht => mul_nonneg (h t (mem_range.1 ht)).2 (Real.exp_nonneg _)
lemma gs_anti (a : 0 ≤ r) (c : r ≤ s) : gs n w b s ≤ gs n w b r :=
  sum_le_sum fun t ht => mul_le_mul_of_nonneg_left (ga_anti (h t (mem_range.1 ht)).1.le a c) (h t (mem_range.1 ht)).2
lemma gs_slow {E : Type} [NormedAddCommGroup E] [NormedSpace ℝ E] [MeasurableSpace E] [BorelSpace E] {f : E → Space} (hf : Continuous f) :
    Slow fun x => gs n w b ‖f x‖ :=
  .of_bounded (by unfold gs; fun_prop) (gs n w b 0) fun x => by rw [abs_of_nonneg (gs_nn h)]; /-> ⊢ gs n w b ‖f x‖ ≤ gs n w b 0 -/ exact gs_anti h le_rfl (norm_nonneg _)
lemma gs_le (m : ℕ → ℝ) (N : ℕ) {C : ℝ} (m0 : m 0 = 0) (mp : ∀ i, 0 ≤ m i) (s0 : 0 ≤ s) (s1 : s < m N) (C0 : 0 ≤ C)
    (k : ∀ i < N, gs n w b (m i) * (m (i+1)+s) ≤ C) (t : 2*∑ t ∈ range n, w t/b t ≤ C*m N) (hr : 0 ≤ r) : gs n w b r * (r+s) ≤ C := by
  rcases cover m (m0.le.trans hr) N with a | ⟨i, hi, a, c⟩
  --> a : m N ≤ r
  · have : gs n w b r * r^2 ≤ ∑ t ∈ range n, w t/b t := by
      rw [gs, sum_mul]; refine sum_le_sum fun t ht => ?_
      --> t : ℕ;  ht : t ∈ range n  ⊢ w t * Real.exp (-b t * r ^ 2) * r ^ 2 ≤ w t / b t
      obtain ⟨p, q⟩ := h t (mem_range.1 ht)
      --> p : 0 < b t;  q : 0 ≤ w t
      have : Real.exp (-b t*r^2) * (b t*r^2) ≤ 1 := by
        rw [neg_mul, Real.exp_neg, inv_mul_le_one₀ (Real.exp_pos _)]; /-> ⊢ b t * r ^ 2 ≤ Real.exp (b t * r ^ 2) -/ linarith [Real.add_one_le_exp (b t*r^2)]
      rw [le_div_iff₀ p]; /-> ⊢ w t * Real.exp (-b t * r ^ 2) * r ^ 2 * b t ≤ w t -/ nlinarith
    have : 2*gs n w b r*r ≤ C := le_of_mul_le_mul_right (a := r) (by nlinarith) (by linarith)
    nlinarith [gs_nn (r := r) h]
  --> i : ℕ;  hi : i < N;  a : m i ≤ r;  c : r ≤ m (i + 1)
  · exact le_trans (mul_le_mul (gs_anti h (mp i) a) (by linarith) (by linarith) (gs_nn h)) (k i hi)
end
lemma ms0 : ms 0 = 0 := by simp [ms]
lemma ms_nn (i) : 0 ≤ ms i := by unfold ms; /-> ⊢ 0 ≤ if i = 0 then 0 else 1e-8 * Real.exp (↑i / 20000) -/ split_ifs <;> positivity
def Vs (c : ℕ) (x : Space) := ∑ i ∈ range 166, vw c i * Real.exp (-vb i*‖x-Rc (vc i)‖^2)
def cl (s : ℝ) (x y : Space) := Real.exp (-‖x-y‖^2/s)/√s^3
lemma VV_eq (c x) : VV c x = Vs c x - ∑ A ∈ range 4, nuZ A * gs 40 gw gb ‖x-Rc A‖ := by
  rw [VV, sum_range_add _ 166 160, sub_eq_add_neg (Vs c x)]
  --> ⊢ ∑ x_1 ∈ range 166, Vw c x_1 * Real.exp (-Vb x_1 * ‖x - Rc (Vc x_1)‖ ^ 2) + ∑ x_1 ∈ range 160, Vw c (166 + x_1) * Real.exp (-Vb (166 + x_1) * ‖x - Rc (Vc (166 + x_1))‖ ^ 2) = Vs c x + -…
  refine congrArg₂ _ (sum_congr rfl fun i hi => by simp only [Vw, Vb, Vc, if_pos (mem_range.1 hi)]) ?_
  --> ⊢ ∑ x_1 ∈ range 160, Vw c (166 + x_1) * Real.exp (-Vb (166 + x_1) * ‖x - Rc (Vc (166 + x_1))‖ ^ 2) = -∑ A ∈ range 4, nuZ A * gs 40 gw gb ‖x - Rc A‖
  simp only [gs, mul_sum, ← sum_neg_distrib]
  --> ⊢ … = ∑ x_1 ∈ range 4, ∑ x_2 ∈ range 40, -(nuZ x_1 * (gw x_2 * Real.exp (-gb x_2 * ‖x - Rc x_1‖ ^ 2)))
  rw [← sum_range_div_mod]
  --> ⊢ … = ∑ p ∈ range (4 * 40), -(nuZ (p / 40) * (gw (p % 40) * Real.exp (-gb (p % 40) * ‖x - Rc (p / 40)‖ ^ 2)))
  exact sum_congr rfl fun i _ => by simp [Vw, Vb, Vc, mul_assoc]
lemma Vs_eq (c x) : 0.9998*Vs c x = ∑ m ∈ range 6, kc c m * ∑ j ∈ range 26, oq c m j * cl (sg m+(sg m+ws j)) x (Rc (j%12)) + Wf c ‖x-Rc 0‖ := by
  rw [Vs, mul_sum, sum_range_add _ 156 10]
  --> ⊢ ∑ x_1 ∈ range 156, 0.9998 * (vw c x_1 * Real.exp (-vb x_1 * ‖x - Rc (vc x_1)‖ ^ 2)) + ∑ x_1 ∈ range 10, 0.9998 * (vw c (156 + x_1) * Real.exp (-vb (156 + x_1) * ‖x - Rc (vc (156 + x_1))‖ ^ 2)) = …
  refine congrArg₂ _ ?_ (sum_congr rfl fun i _ => by simp [vw, vb, vc]; /-> i : ℕ;  x✝ : i ∈ range 10  ⊢ 0.9998 * (ww c i / 0.9998 * Real.exp (-(wb i * ‖x - Rc 0‖ ^ 2))) = ww c i * Real.exp (-(wb i * ‖x - Rc 0‖ ^ 2)) -/ ring)
  --> ⊢ ∑ x_1 ∈ range 156, 0.9998 * (vw c x_1 * Real.exp (-vb x_1 * ‖x - Rc (vc x_1)‖ ^ 2)) = ∑ m ∈ range 6, kc c m * ∑ j ∈ range 26, oq c m j * cl (sg m + (sg m + ws j)) x (Rc (j % 12))
  simp only [mul_sum]; rw [← sum_range_div_mod]
  --> ⊢ … = ∑ p ∈ range (6 * 26), kc c (p / 26) * (oq c (p / 26) (p % 26) * cl (sg (p / 26) + (sg (p / 26) + ws (p % 26))) x (Rc (p % 26 % 12)))
  refine sum_congr rfl fun i hi => ?_
  --> i : ℕ;  hi : i ∈ range (6 * 26)
  --> ⊢ 0.9998 * (vw c i * Real.exp (-vb i * ‖x - Rc (vc i)‖ ^ 2)) = kc c (i / 26) * (oq c (i / 26) (i % 26) * cl (sg (i / 26) + (sg (i / 26) + ws (i % 26))) x (Rc (i % 26 % 12)))
  simp only [vw, vb, vc, if_pos (show i < 156 from mem_range.1 hi), cl, show ∀ a b : ℝ, -(1/a)*b = -b/a by intros; ring]; /-> ⊢ 0.9998 * (kc c (i / 26) * oq c (i / 26) (i % 26) / √… ^ 3 / 0.9998 * Real.exp (-‖x - Rc (i % 26 % 12)‖ ^ 2 / (sg (i / 26) + (sg (i / 26) + ws (i % 26))))) = kc c (i / 26) * (oq c (i / 26) (i % 26) * (Real.exp (-‖x - Rc (i % 26 % 12)‖ ^ 2 / (sg (i / 26) + (sg (i / 26) + ws (i % 26)))) / √(sg (i / 26) + (sg (i / 26) + ws (i % 26))) ^ 3)) -/ ring
variable (F : Low.Facts) {c : ℕ} {r : ℝ}
include F
lemma kpos (hc : c < 9) : ∀ t < 6, 0 < kb t ∧ 0 ≤ kw c t := fun t ht => by
  --> ⊢ 0 < kb t ∧ 0 ≤ kw c t
  have a := (F.1 t ht).1; have b := (F.1 t ht).2 c hc
  --> a : 0 < sg t;  b : 0 ≤ kc c t
  unfold kb kw; /-> ⊢ 0 < 1 / (sg t + sg t) ∧ 0 ≤ kc c t / √(sg t + sg t) ^ 3 -/ constructor <;> positivity
lemma wpos (hc : c < 9) : ∀ t < 10, 0 < wb t ∧ 0 ≤ ww c t := fun t ht => ⟨(F.2.2.1 t ht).1, (F.2.2.1 t ht).2 c hc⟩
lemma Kf_le (hc : c < 9) (hr : 0 < r) : Kf c r ≤ 1/r := by
  obtain ⟨_, _, a, _, b⟩ := F.2.2.2.2.2.2.2.1 c hc
  --> left✝² : 0 ≤ sc c;  left✝¹ : sc c ≤ 2;  a : 2 * ∑ m ∈ range 6, kw c m / kb m ≤ 1 * ms 1000000
  --> left✝ : 2 * ∑ m ∈ range 10, ww c m / wb m ≤ 2 * ms 1000000
  --> b : ∀ i < 200000, Kf c (ms (5 * i)) * ms (5 * (i + 1)) ≤ 1 ∧ Wf c (ms (5 * i)) * (ms (5 * (i + 1)) + sc c / 2) ≤ 2
  have := gs_le (s := 0) (kpos F hc) (fun i => ms (5*i)) 200000 ms0 (fun _ => ms_nn _) le_rfl (lt_of_lt_of_le (by norm_num) F.2.2.2.1) zero_le_one
    (fun i hi => by rw [add_zero]; exact (b i hi).1) a hr.le
  --> this : gs 6 (kw c) kb r * (r + 0) ≤ 1
  rw [add_zero] at this; /-> this : gs 6 (kw c) kb r * r ≤ 1 -/ exact (le_div_iff₀ hr).2 this
lemma Wf_le (hc : c < 9) (hr : 0 ≤ r) : Wf c r * (r+sc c/2) ≤ 2 := by
  obtain ⟨_, _, _, a, b⟩ := F.2.2.2.2.2.2.2.1 c hc
  --> left✝² : 0 ≤ sc c;  left✝¹ : sc c ≤ 2;  left✝ : 2 * ∑ m ∈ range 6, kw c m / kb m ≤ 1 * ms 1000000
  --> a : 2 * ∑ m ∈ range 10, ww c m / wb m ≤ 2 * ms 1000000
  --> b : ∀ i < 200000, Kf c (ms (5 * i)) * ms (5 * (i + 1)) ≤ 1 ∧ Wf c (ms (5 * i)) * (ms (5 * (i + 1)) + sc c / 2) ≤ 2
  exact gs_le (wpos F hc) (fun i => ms (5*i)) 200000 ms0 (fun _ => ms_nn _) (by linarith) (lt_of_lt_of_le (by linarith) F.2.2.2.1) zero_le_two
    (fun i hi => (b i hi).2) a hr
lemma ons (hc : c < 9) {N} (x : Config N) : ∑ i, (0.9998*Vs c (x i) - Wf c ‖x i-Rc 0‖ - Kf c 0/2) - (∑ m ∈ range 6, kc c m * Dm c m)/2 ≤ pairSum (Kf c) x := by
  have k m (hm : m ∈ range 6) := by
    have p := (F.1 m (mem_range.1 hm)).1
    --> p : 0 < sg m
    have := (posKernel_cloud_overlap (X := Space × ℝ) (·.1) (s := fun z => sg m + |z.2|) (fun _ => by positivity)).onsager
      (fun i => (x i, 0)) (range 26) (oq c m) (fun j => (Rc (j%12), ws j))
    have e j (hj : j ∈ range 26) := abs_of_nonneg (F.2.1 j (mem_range.1 hj))
    --> e : ∀ j ∈ range 26, |ws j| = ws j
    simp +contextual only [abs_zero, add_zero, e, Rc_sq] at this
    have : ∑ i, (∑ j ∈ range 26, oq c m j * cl (sg m+(sg m+ws j)) (x i) (Rc (j%12)) - cl (sg m+sg m) (x i) (x i)/2) - Dm c m/2 ≤
      ∑ i, ∑ j ∈ Iio i, cl (sg m+sg m) (x i) (x j) := this
    exact mul_le_mul_of_nonneg_left this ((F.1 m (mem_range.1 hm)).2 c hc)
  --> k : ∀ m ∈ range 6, kc c m * (∑ i, (∑ j ∈ range 26, oq c m j * cl (sg m + (sg m + ws j)) (x i) (Rc (j % 12)) - cl (sg m + sg m) (x i) (x i) / 2) - Dm c m / 2) ≤ kc c m * ∑ i, ∑ j < i, cl (sg m + sg m) (x i) (x j)
  have e (x y : Space) : Kf c ‖x-y‖ = ∑ m ∈ range 6, kc c m * cl (sg m+sg m) x y := sum_congr rfl fun m _ => by
    --> k : ∀ m ∈ range 6, kc c m * (∑ i, (∑ j ∈ range 26, oq c m j * cl (sg m + (sg m + ws j)) (x✝¹ i) (Rc (j % 12)) - cl (sg m + sg m) (x✝¹ i) (x✝¹ i) / 2) - Dm c m / 2) ≤ kc c m * ∑ i, ∑ j < i, cl (sg m + sg m) (x✝¹ i) (x✝¹ j)
    --> x y : Space;  m : ℕ;  x✝ : m ∈ range 6
    --> ⊢ kw c m * Real.exp (-kb m * ‖x - y‖ ^ 2) = kc c m * cl (sg m + sg m) x y
    simp only [kw, kb, cl, show ∀ a b : ℝ, -(1/a)*b = -b/a by intros; ring]; /-> ⊢ kc c m / √(sg m + sg m) ^ 3 * Real.exp (-‖x - y‖ ^ 2 / (sg m + sg m)) = kc c m * (Real.exp (-‖x - y‖ ^ 2 / (sg m + sg m)) / √(sg m + sg m) ^ 3) -/ ring
  refine le_trans (le_of_eq ?_) ((sum_le_sum k).trans (le_of_eq ?_))
  --> ⊢ … = ∑ i ∈ range 6, kc c i * (∑ i_1, (∑ j ∈ range 26, oq c i j * cl (sg i + (sg i + ws j)) (x i_1) (Rc (j % 12)) - cl (sg i + sg i) (x i_1) (x i_1) / 2) - Dm c i / 2)
  · conv_rhs => simp only [mul_sub]; rw [sum_sub_distrib]
    --> ⊢ … = ∑ x_1 ∈ range 6, kc c x_1 * ∑ i, (∑ j ∈ range 26, oq c x_1 j * cl (sg x_1 + (sg x_1 + ws j)) (x i) (Rc (j % 12)) - cl (sg x_1 + sg x_1) (x i) (x i) / 2) - ∑ x ∈ range 6, kc c x * (Dm c x / 2)
    refine congrArg₂ _ ?_ (by simp only [sum_div, mul_div_assoc])
    --> ⊢ ∑ i, (0.9998 * Vs c (x i) - Wf c ‖x i - Rc 0‖ - Kf c 0 / 2) = ∑ x_1 ∈ range 6, kc c x_1 * ∑ i, (∑ j ∈ range 26, oq c x_1 j * cl (sg x_1 + (sg x_1 + ws j)) (x i) (Rc (j % 12)) - cl (sg x_1 + sg x_1) (x i) (x i) / 2)
    simp only [mul_sum univ]; rw [sum_comm]
    --> ⊢ … = ∑ y, ∑ x_1 ∈ range 6, kc c x_1 * (∑ j ∈ range 26, oq c x_1 j * cl (sg x_1 + (sg x_1 + ws j)) (x y) (Rc (j % 12)) - cl (sg x_1 + sg x_1) (x y) (x y) / 2)
    refine sum_congr rfl fun i _ => ?_
    --> i : Fin N;  x✝ : i ∈ univ
    --> ⊢ … - Kf c 0 / 2 = ∑ x_1 ∈ range 6, kc c x_1 * (∑ j ∈ range 26, oq c x_1 j * cl (sg x_1 + (sg x_1 + ws j)) (x i) (Rc (j % 12)) - cl (sg x_1 + sg x_1) (x i) (x i) / 2)
    have := e (x i) (x i); rw [sub_self, norm_zero] at this
    --> this : Kf c 0 = ∑ m ∈ range 6, kc c m * cl (sg m + sg m) (x i) (x i)
    rw [Vs_eq, this]; simp only [mul_sub, sum_sub_distrib, sum_div, mul_div_assoc]; /-> ⊢ ∑ m ∈ range 6, kc c m * ∑ j ∈ range 26, oq c m j * cl (sg m + (sg m + ws j)) (x i) (Rc (j % 12)) + Wf c ‖x i - Rc 0‖ - Wf c ‖x i - Rc 0‖ - ∑ x_1 ∈ range 6, kc c x_1 * (cl (sg x_1 + sg x_1) (x i) (x i) / 2) = ∑ x_1 ∈ range 6, kc c x_1 * … - ∑ x_1 ∈ range 6, kc c x_1 * (cl (sg x_1 + sg x_1) (x i) (x i) / 2) -/ ring
  --> ⊢ ∑ i ∈ range 6, kc c i * ∑ i_1, ∑ j < i_1, cl (sg i + sg i) (x i_1) (x j) = pairSum (Kf c) x
  · simp only [pairSum, e, mul_sum]; rw [sum_comm]; /-> ⊢ ∑ y, ∑ x_1 ∈ range 6, ∑ i < y, kc c x_1 * cl (sg x_1 + sg x_1) (x y) (x i) = ∑ x_1, ∑ x_2 < x_1, ∑ m ∈ range 6, kc c m * cl (sg m + sg m) (x x_1) (x x_2) -/ exact sum_congr rfl fun i _ => sum_comm
variable (H : Cnt.Facts) (G : Leh.Facts)
include H G
lemma few (hc : c < 9) : FewBelow Trial (form₁ (VV c)) (mu c) 2 := by
  have := VV_t H G c
  --> this : Trial (VV c)
  refine count H hc (by fun_prop) fun x hx => ?_
  --> x : Space;  hx : ∀ (A : ℕ), x - Rc A ≠ 0
  --> ⊢ ∑ A ∈ range 12, (vA c A ‖x - Rc A‖ - 1.001 * nuZ A / ‖x - Rc A‖) ≤ VV c x
  rw [VV_eq, sum_sub_distrib]
  --> ⊢ ∑ x_1 ∈ range 12, vA c x_1 ‖x - Rc x_1‖ - ∑ x_1 ∈ range 12, 1.001 * nuZ x_1 / ‖x - Rc x_1‖ ≤ Vs c x - ∑ A ∈ range 4, nuZ A * gs 40 gw gb ‖x - Rc A‖
  refine sub_le_sub (le_of_eq ?_) ?_
  --> ⊢ ∑ x_1 ∈ range 12, vA c x_1 ‖x - Rc x_1‖ = Vs c x
  · unfold vA Vs; rw [sum_comm]
    --> ⊢ (∑ y ∈ range 166, ∑ x_1 ∈ range 12, if vc y = x_1 then vw c y * Real.exp (-vb y * ‖x - Rc x_1‖ ^ 2) else 0) = ∑ i ∈ range 166, vw c i * Real.exp (-vb i * ‖x - Rc (vc i)‖ ^ 2)
    refine sum_congr rfl fun i _ => ?_
    --> i : ℕ;  x✝ : i ∈ range 166
    --> ⊢ (∑ x_1 ∈ range 12, if vc i = x_1 then vw c i * Real.exp (-vb i * ‖x - Rc x_1‖ ^ 2) else 0) = …
    rw [sum_ite_eq, if_pos (by unfold vc; rw [mem_range]; /-> ⊢ (if i < 156 then i % 26 % 12 else 0) < 12 -/ split_ifs <;> omega)]
  --> ⊢ ∑ A ∈ range 4, nuZ A * gs 40 gw gb ‖x - Rc A‖ ≤ ∑ x_1 ∈ range 12, 1.001 * nuZ x_1 / ‖x - Rc x_1‖
  refine le_trans (sum_le_sum fun A _ => ?_) (sum_le_sum_of_subset_of_nonneg (range_mono (by norm_num : 4 ≤ 12)) fun A _ _ => by have := nuZ_nn A; /-> A : ℕ;  x✝¹ : A ∈ range 12;  x✝ : A ∉ range 4;  this : 0 ≤ nuZ A  ⊢ 0 ≤ 1.001 * nuZ A / ‖x - Rc A‖ -/ positivity)
  --> A : ℕ;  x✝ : A ∈ range 4  ⊢ nuZ A * gs 40 gw gb ‖x - Rc A‖ ≤ 1.001 * nuZ A / ‖x - Rc A‖
  have := gs_le (s := 0) G.2.1 ms 1000000 ms0 ms_nn le_rfl (lt_of_lt_of_le (by norm_num) F.2.2.2.1) (by norm_num)
    (fun i hi => by rw [add_zero]; exact F.2.2.2.2.1 i hi) F.2.2.2.2.2.1 (norm_nonneg (x-Rc A))
  --> this : gs 40 gw gb ‖x - Rc A‖ * (‖x - Rc A‖ + 0) ≤ 1.001
  rw [le_div_iff₀ (norm_pos_iff.2 (hx A))]; /-> ⊢ nuZ A * gs 40 gw gb ‖x - Rc A‖ * ‖x - Rc A‖ ≤ 1.001 * nuZ A -/ linarith [mul_le_mul_of_nonneg_left this (nuZ_nn A)]
omit H in
lemma coul_le (hr : 0 < r) : 1/r ≤ 0.9998*gs 40 gw gb r + 0.0000019/r^2 + 0.0001 := by
  have p := gs_nn (r := r) G.2.1
  --> p : 0 ≤ gs 40 gw gb r
  rcases cover ms (ms0.le.trans hr.le) 1000000 with a | ⟨i, hi, a, b⟩
  --> a : ms 1000000 ≤ r
  · have : 1/r ≤ 1/10000 := by gcongr; /-> ⊢ 10000 ≤ r -/ exact F.2.2.2.1.trans a
    have : 0 ≤ 0.0000019/r^2 := by positivity
    linarith
  --> i : ℕ;  hi : i < 1000000;  a : ms i ≤ r;  b : r ≤ ms (i + 1)
  rcases F.2.2.2.2.2.2.1 i hi with h | ⟨h, g⟩
  --> h : ms (i + 1) ≤ 19e-7
  · have : 1/r ≤ 0.0000019/r^2 := by rw [div_le_div_iff₀ hr (by positivity)]; /-> ⊢ 1 * r ^ 2 ≤ 19e-7 * r -/ nlinarith
    linarith
  --> h : 0 < i;  g : 1 / ms i ≤ 0.9998 * gv (i + 1) + 19e-7 / ms (i + 1) ^ 2 + 1e-4
  have : 0 < ms i := by rw [ms, if_neg h.ne']; /-> ⊢ 0 < 1e-8 * Real.exp (↑i / 20000) -/ positivity
  refine le_trans (by gcongr) (g.trans ?_)
  --> ⊢ 0.9998 * gv (i + 1) + 19e-7 / ms (i + 1) ^ 2 + 1e-4 ≤ 0.9998 * gs 40 gw gb r + 19e-7 / r ^ 2 + 1e-4
  gcongr; /-> ⊢ gv (i + 1) ≤ gs 40 gw gb r -/ exact gs_anti G.2.1 hr.le b
omit F G in
lemma Vs_t (c) : Trial (Vs c) := Trial.sum _ fun i hi => by have := H.1 i (mem_range.1 hi); /-> this : 0 < vb i  ⊢ Trial fun x => vw c i * Real.exp (-vb i * ‖x - Rc (vc i)‖ ^ 2) -/ fun_prop (disch := positivity)
lemma one_body (hc : c < 9) (u) (hu : Test u) : (0.9998*mu c-0.0013) * ∫ y, u y^2 ≤
    form₁ (fun x => 0.9998*Vs c x - Vn x) u u + ∑ A ∈ range 2, 0.9998*(∫ y, res c A y*u y)^2 := by
  have a := leh H G hc (few F H G hc) hu.trial
  --> a : (mu c * ∫ (x : Space), u x ^ 2) - ∑ A ∈ range 2, (∫ (x : Space), res c A x * u x) ^ 2 ≤ form₁ (VV c) u u
  have := VV_t H G c; have := Vs_t H c
  --> this✝ : Trial (VV c);  this : Trial (Vs c)
  rw [form₁_self (by fun_prop) hu.trial] at a ⊢
  --> a : … ≤ (∫ (x : Space), gradSq u x) / 2 + ∫ (x : Space), VV c x * u x ^ 2
  --> ⊢ … ≤ ((∫ (x : Space), gradSq u x) / 2 + ∫ (x : Space), (0.9998 * Vs c x - Vn x) * u x ^ 2) + …
  have b : ∫ x, 0.9998*(VV c x*u x^2) ≤ ∫ x, ((0.9998*Vs c x - Vn x)*u x^2 + ∑ A ∈ range 4, nuZ A * (0.0000019*(1/‖x-Rc A‖^2*u x^2) + 0.0001*u x^2)) := by
    refine integral_mono_ae (by fun_prop) (by fun_prop) ?_
    --> ⊢ (fun x => 0.9998 * (VV c x * u x ^ 2)) ≤ᵐ[volume] fun x => …
    filter_upwards [ae_all_iff.2 fun A => slice_ne sid (Rc A)] with x n
    --> x : Space;  n : ∀ (i : ℕ), sid.get x - Rc i ≠ 0  ⊢ 0.9998 * (VV c x * u x ^ 2) ≤ …
    have := sum_le_sum (s := range 4) fun A _ => mul_le_mul_of_nonneg_left (coul_le F G (r := ‖x-Rc A‖) (norm_pos_iff.2 (n A))) (mul_nonneg (nuZ_nn A) (sq_nonneg (u x)))
    --> this : ∑ i ∈ range 4, nuZ i * u x ^ 2 * (1 / ‖x - Rc i‖) ≤ ∑ i ∈ range 4, nuZ i * u x ^ 2 * (0.9998 * gs 40 gw gb ‖x - Rc i‖ + 19e-7 / ‖x - Rc i‖ ^ 2 + 1e-4)
    simp only [VV_eq, Vn, sum_range_succ, sum_range_zero] at this ⊢
    linear_combination this
  simp (disch := fun_prop) only [integral_add, integral_finsetSum, integral_const_mul] at b
  --> b : 0.9998 * ∫ (a : Space), VV c a * u a ^ 2 ≤ (∫ (a : Space), (0.9998 * Vs c a - Vn a) * u a ^ 2) + ∑ x ∈ range 4, nuZ x * ((19e-7 * ∫ (a : Space), 1 / ‖a - Rc x‖ ^ 2 * u a ^ 2) + 1e-4 * ∫ (a : Space), u a ^ 2)
  simp only [sum_range_succ, sum_range_zero, show nuZ 0 = 6 from rfl, show nuZ 1 = 4 from rfl, show nuZ 2 = 2 from rfl, show nuZ 3 = 1 from rfl] at a b ⊢
  --> a : (mu c * ∫ (x : Space), u x ^ 2) - (0 + (∫ (x : Space), res c 0 x * u x) ^ 2 + (∫ (x : Space), res c 1 x * u x) ^ 2) ≤ …
  --> b : … ≤ … + (0 + 6 * ((19e-7 * ∫ (a : Space), 1 / ‖a - Rc 0‖ ^ 2 * u a ^ 2) + 1e-4 * ∫ (a : Space), u a ^ 2) + 4 * ((19e-7 * ∫ (a : Space), 1 / ‖a - Rc 1‖ ^ 2 * u a ^ 2) + 1e-4 * ∫ (a : Space), u a ^ 2) + 2 * ((19e-7 * ∫ (a : Space), 1 / ‖a - Rc 2‖ ^ 2 * u a ^ 2) + 1e-4 * ∫ (a : Space), u a ^ 2) + 1 * ((19e-7 * ∫ (a : Space), 1 / ‖a - Rc 3‖ ^ 2 * u a ^ 2) + 1e-4 * ∫ (a : Space), u a ^ 2))
  --> ⊢ … ≤ … + (0 + 0.9998 * (∫ (y : Space), res c 0 y * u y) ^ 2 + 0.9998 * (∫ (y : Space), res c 1 y * u y) ^ 2)
  have : 0 ≤ ∫ x, gradSq u x := integral_nonneg fun x => by unfold gradSq; /-> x : Space  ⊢ 0 x ≤ ∑ k, pd (unit k) u x ^ 2 -/ positivity
  linarith [hardy hu (Rc 0), hardy hu (Rc 1), hardy hu (Rc 2), hardy hu (Rc 3)]
lemma many (hc : c < 9) {N up} (hup : up ≤ N) {ψ : Config N → ℝ} (hψ : Test ψ) (hP : Pauli up ψ) {V : Config N → ℝ} (hV : Weight V)
    (h : ∀ᵐ x, ∑ i, (Wf c ‖x i-Rc 0‖ - Vn (x i)) + pairSum (Kf c) x - Lb c N ≤ V x) :
    0 ≤ ∫ x, (∑ i, gradSqOf i ψ x/2 + V x*ψ x^2) := by
  have := Vs_t H c
  --> this : Trial (Vs c)
  have k s := filling_squares (t := range 2) (w := fun _ => 0.9998) s hup hP hψ (v := fun x => 0.9998*Vs c x - Vn x) (by fun_prop)
    (fun A _ => (res_t H G c A).rapid) (fun _ _ => by norm_num) (one_body F H G hc)
  --> k : ∀ (s : ℕ), (↑(spinCount N up s) * (0.9998 * mu c - 13e-4) - ∑ a ∈ range 2, 0.9998 * ∫ (y : Space), res c a y ^ 2) * ∫ (x : Config N), ψ x ^ 2 ≤ ∑ i with spin up i = s, ((∫ (x : Config N), gradSqOf i ψ x) / 2 + ∫ (x : Config N), (0.9998 * Vs c (x i) - Vn (x i)) * ψ x ^ 2)
  have a := add_spins (k 0) (k 1)
  --> a : ((↑(spinCount N up 0) * (0.9998 * mu c - 13e-4) - ∑ a ∈ range 2, 0.9998 * ∫ (y : Space), res c a y ^ 2) * ∫ (x : Config N), ψ x ^ 2) + (↑(spinCount N up 1) * (0.9998 * mu c - 13e-4) - ∑ a ∈ range 2, 0.9998 * ∫ (y : Space), res c a y ^ 2) * ∫ (x : Config N), ψ x ^ 2 ≤ ∑ i, ((∫ (x : Config N), gradSqOf i ψ x) / 2 + ∫ (x : Config N), (0.9998 * Vs c (x i) - Vn (x i)) * ψ x ^ 2)
  simp only [rn_eq H G, ← mul_sum, spinCount, one_ne_zero, if_true, if_false, Nat.cast_sub hup] at a
  --> a : ((↑up * (0.9998 * mu c - 13e-4) - 0.9998 * ∑ i ∈ range 2, rn c i) * ∫ (x : Config N), ψ x ^ 2) + ((↑N - ↑up) * (0.9998 * mu c - 13e-4) - 0.9998 * ∑ i ∈ range 2, rn c i) * ∫ (x : Config N), ψ x ^ 2 ≤ …
  refine le_trans ?_ (integral_mono_ae (f := fun x => ∑ i, (gradSqOf i ψ x/2 + (0.9998*Vs c (x i) - Vn (x i))*ψ x^2) -
    (N*(0.9998*mu c-0.0013) - 2*0.9998*∑ A ∈ range 2, rn c A)*ψ x^2) (by fun_prop) (by fun_prop) ?_)
  --> ⊢ 0 ≤ ∫ (x : Config N), ∑ i, (gradSqOf i ψ x / 2 + (0.9998 * Vs c (x i) - Vn (x i)) * ψ x ^ 2) - (↑N * (0.9998 * mu c - 13e-4) - 2 * 0.9998 * ∑ A ∈ range 2, rn c A) * ψ x ^ 2
  · simp (disch := fun_prop) only [integral_add, integral_sub, integral_finsetSum, integral_const_mul, integral_div]
    --> ⊢ 0 ≤ ∑ x, ((∫ (a : Config N), gradSqOf x ψ a) / 2 + ∫ (a : Config N), (0.9998 * Vs c (a x) - Vn (a x)) * ψ a ^ 2) - … * ∫ (a : Config N), ψ a ^ 2
    linarith
  --> ⊢ (fun x => ∑ i, (gradSqOf i ψ x / 2 + (0.9998 * Vs c (x i) - Vn (x i)) * ψ x ^ 2) - (↑N * (0.9998 * mu c - 13e-4) - 2 * 0.9998 * ∑ A ∈ range 2, rn c A) * ψ x ^ 2) ≤ᵐ[volume] fun x => …
  filter_upwards [h] with x h
  --> x : Config N;  h : ∑ i, (Wf c ‖x i - Rc 0‖ - Vn (x i)) + pairSum (Kf c) x - Lb c N ≤ V x
  --> ⊢ ∑ i, (gradSqOf i ψ x / 2 + (0.9998 * Vs c (x i) - Vn (x i)) * ψ x ^ 2) - (↑N * (0.9998 * mu c - 13e-4) - 2 * 0.9998 * ∑ A ∈ range 2, rn c A) * ψ x ^ 2 ≤ ∑ i, gradSqOf i ψ x / 2 + V x * ψ x ^ 2
  have o := ons F hc x
  --> o : ∑ i, (0.9998 * Vs c (x i) - Wf c ‖x i - Rc 0‖ - Kf c 0 / 2) - (∑ m ∈ range 6, kc c m * Dm c m) / 2 ≤ pairSum (Kf c) x
  simp only [sum_add_distrib, ← sum_mul, sum_sub_distrib, sum_const, card_univ, Fintype.card_fin, nsmul_eq_mul, Lb] at h o ⊢
  --> h : ∑ x_1, Wf c ‖x x_1 - Rc 0‖ - ∑ x_1, Vn (x x_1) + pairSum (Kf c) x - (↑N * (0.9998 * mu c - 13e-4 - Kf c 0 / 2) - 2 * 0.9998 * ∑ A ∈ range 2, rn c A - (∑ m ∈ range 6, kc c m * Dm c m) / 2) ≤ V x
  --> o : ∑ x_1, 0.9998 * Vs c (x x_1) - ∑ x_1, Wf c ‖x x_1 - Rc 0‖ - ↑N * (Kf c 0 / 2) - … ≤ pairSum (Kf c) x
  --> ⊢ ∑ x_1, gradSqOf x_1 ψ x / 2 + (∑ x_1, 0.9998 * Vs c (x x_1) - ∑ x_1, Vn (x x_1)) * ψ x ^ 2 - … ≤ ∑ x_1, gradSqOf x_1 ψ x / 2 + V x * ψ x ^ 2
  linear_combination (h+o)*ψ x^2
end W
end
end

-- Module PN
def PN.Facts : Prop :=
  ((0 : ℝ) ≤ (Numerics.«Lam»)) ∧
  (((1 : ℝ) ≤ (Numerics.«olo» (1 : ℝ) (3 : ℕ) (0 : ℕ))) ∧ (∀ «j» : ℕ, «j» < (1024 : ℕ) → ((0 : ℝ) ≤ (Numerics.«olo» (1 : ℝ) (3 : ℕ) «j»)))) ∧
  (∀ «A» : ℕ, «A» < (4 : ℕ) → (∀ «B» : ℕ, «B» < (4 : ℕ) → ((«A» = «B») ∨ ((1.875 : ℝ) ≤ (Real.sqrt … (the rest restates the numerics in Lean)
section
noncomputable section
open QM Numerics Finset Filter Topology
namespace W
def om (f : ℝ) (n : ℕ) (u : ℝ) := ∑ k ∈ range 16, ot f n k u
def P2 (q : ℕ) (s u : ℝ) := PL 3840 (fun i => PL 1026 (kn q i) (2048*u)) (2048*s)
abbrev fl (s : ℝ) := ⌊2048*s⌋₊
def PS (q : ℕ) (s u : ℝ) := kS q (fl s) (fl u) + (kS q (fl s) (fl u+1) - kS q (fl s) (fl u))*(2048*u-fl u)
def PU (q : ℕ) (s u : ℝ) := kU q (fl s) (fl u) + (kU q (fl s+1) (fl u) - kU q (fl s) (fl u))*(2048*s-fl s)
lemma kn0 (q i j) (h : 3840 ≤ i ∨ 1026 ≤ j) : kn q i j = 0 := by rw [kn, if_neg (by omega)]
lemma P2_eq (q) {i j : ℕ} {s u : ℝ} (a : i ≤ 2048*s ∧ 2048*s ≤ i+1) (b : j ≤ 2048*u ∧ 2048*u ≤ j+1) :
    P2 q s u = kn q i j + (kn q (i+1) j - kn q i j)*(2048*s-i) + (u-j/2048)*(kU q i j + (kU q (i+1) j - kU q i j)*(2048*s-i)) := by
  have e i := PL_eq (fun j h => kn0 q i j (.inr h)) b.1 b.2
  --> e : ∀ (i : ℕ), PL 1026 (kn q i) (2048 * u) = kn q i j + (kn q i (j + 1) - kn q i j) * (2048 * u - ↑j)
  rw [P2, funext e, PL_eq (fun k h => by simp [kn0 q k _ (.inl h)]) a.1 a.2]; unfold kU; /-> ⊢ kn q i j + (kn q i (j + 1) - kn q i j) * (2048 * u - ↑j) + (kn q (i + 1) j + (kn q (i + 1) (j + 1) - kn q (i + 1) j) * (2048 * u - ↑j) - (kn q i j + (kn q i (j + 1) - kn q i j) * (2048 * u - ↑j))) * (2048 * s - ↑i) = … + (u - ↑j / 2048) * (2048 * (kn q i (j + 1) - kn q i j) + (2048 * (kn q (i + 1) (j + 1) - kn q (i + 1) j) - 2048 * (kn q i (j + 1) - kn q i j)) * (2048 * s - ↑i)) -/ ring
lemma flb {s : ℝ} (h : 0 ≤ s) : fl s ≤ 2048*s ∧ 2048*s ≤ fl s+1 := ⟨Nat.floor_le (by positivity), (Nat.lt_floor_add_one _).le⟩
lemma P2_zero {s u : ℝ} (h : 1.875 ≤ s) (hu : 0 ≤ u) (q) : P2 q s u = 0 ∧ PS q s u = 0 ∧ PU q s u = 0 := by
  have a : 3840 ≤ fl s := Nat.le_floor (by push_cast; /-> ⊢ 3840 ≤ 2048 * s -/ linarith)
  rw [P2_eq q (flb (by linarith)) (flb hu)]
  --> ⊢ kn q (fl s) (fl u) + (kn q (fl s + 1) (fl u) - kn q (fl s) (fl u)) * (2048 * s - ↑(fl s)) + (u - ↑(fl u) / 2048) * (kU q (fl s) (fl u) + (kU q (fl s + 1) (fl u) - kU q (fl s) (fl u)) * (2048 * s - ↑(fl s))) = 0 ∧ PS q s u = 0 ∧ PU q s u = 0
  simp only [PS, PU, kS, kU, kn0 q _ _ (.inl a), kn0 q (fl s+1) _ (.inl (by omega))]; /-> ⊢ 0 + (0 - 0) * (2048 * s - ↑(fl s)) + (u - ↑(fl u) / 2048) * (2048 * (0 - 0) + (2048 * (0 - 0) - 2048 * (0 - 0)) * (2048 * s - ↑(fl s))) = 0 ∧ 2048 * (0 - 0) + (2048 * (0 - 0) - 2048 * (0 - 0)) * (2048 * u - ↑(fl u)) = 0 ∧ 2048 * (0 - 0) + (2048 * (0 - 0) - 2048 * (0 - 0)) * (2048 * s - ↑(fl s)) = 0 -/ simp
@[fun_prop] lemma P2_t (q) {s u : Config 7 → ℝ} (a : Tempered s) (b : Tempered u) : Tempered fun x => P2 q (s x) (u x) := by
  unfold P2 PL; /-> ⊢ Tempered fun x => ∑ k ∈ range 3840, ((fun i => ∑ k ∈ range 1026, (kn q i k - kn q i (k + 1)) * max 0 (min 1 (↑k + 1 - 2048 * u x))) k - (fun i => ∑ k ∈ range 1026, (kn q i k - kn q i (k + 1)) * max 0 (min 1 (↑k + 1 - 2048 * u x))) (k + 1)) * max 0 (min 1 (↑k + 1 - 2048 * s x)) -/ fun_prop
attribute [local irreducible] P2 PL kn Lb Kf
lemma P2_d (q) {s u : ℝ → ℝ} {a b : ℝ} (hs : HasDerivAt s a 0) (hu : HasDerivAt u b 0) (os : Off (2048*s 0)) (ou : Off (2048*u 0)) :
    HasDerivAt (fun t => P2 q (s t) (u t)) (PS q (s 0) (u 0)*a + PU q (s 0) (u 0)*b) 0 := by
  have d := (hs.const_mul 2048).sub_const (fl (s 0):ℝ)
  --> d : HasDerivAt (fun x => 2048 * s x - ↑(fl (s 0))) (2048 * a) 0
  refine HasDerivAt.congr_of_eventuallyEq ?_ (((Off.ev os (hs.const_mul 2048)).and (Off.ev ou (hu.const_mul 2048))).mono fun t h => P2_eq q h.1 h.2)
  --> ⊢ HasDerivAt (fun t => kn q ⌊2048 * s 0⌋₊ ⌊2048 * u 0⌋₊ + (kn q (⌊2048 * s 0⌋₊ + 1) ⌊2048 * u 0⌋₊ - kn q ⌊2048 * s 0⌋₊ ⌊2048 * u 0⌋₊) * (2048 * s t - ↑⌊2048 * s 0⌋₊) + (u t - ↑⌊2048 * u 0⌋₊ / 2048) * (kU q ⌊2048 * s 0⌋₊ ⌊2048 * u 0⌋₊ + (kU q (⌊2048 * s 0⌋₊ + 1) ⌊2048 * u 0⌋₊ - kU q ⌊2048 * s 0⌋₊ ⌊2048 * u 0⌋₊) * (2048 * s t - ↑⌊2048 * s 0⌋₊))) … 0
  refine (((d.const_mul _).const_add _).fun_add ((hu.sub_const _).fun_mul ((d.const_mul _).const_add _))).congr_deriv ?_
  --> ⊢ … * (2048 * a) + (b * (kU q ⌊2048 * s 0⌋₊ ⌊2048 * u 0⌋₊ + … * (2048 * s 0 - ↑(fl (s 0)))) + (u 0 - ↑⌊2048 * u 0⌋₊ / 2048) * ((kU q (⌊2048 * s 0⌋₊ + 1) ⌊2048 * u 0⌋₊ - kU q ⌊2048 * s 0⌋₊ ⌊2048 * u 0⌋₊) * (2048 * a))) = PS q (s 0) (u 0) * a + PU q (s 0) (u 0) * b
  simp only [PS, PU, kS, kU, fl]; ring
lemma om_mem (f n) {u : ℝ} (h : 0 ≤ u) : olo f n (fl u) ≤ om f n u ∧ om f n u ≤ ohi f n (fl u) := by
  have b := flb h
  --> b : ↑(fl u) ≤ 2048 * u ∧ 2048 * u ≤ ↑(fl u) + 1
  have k (k : ℕ) : max 0 ((k+1)/32 - ((fl u:ℝ)+1)/2048)^n ≤ max 0 ((k+1)/32-u)^n ∧ max 0 ((k+1)/32-u)^n ≤ max 0 ((k+1)/32 - (fl u:ℝ)/2048)^n := by
    constructor <;> gcongr <;> linarith
  refine ⟨sum_le_sum fun i _ => min_mul_le _ (k i).1 (k i).2, sum_le_sum fun i _ => ?_⟩
  --> i : ℕ;  x✝ : i ∈ range 16
  --> ⊢ ot f n i u ≤ max (ot f n i ((↑(fl u) + 1) / 2048)) (ot f n i (↑(fl u) / 2048))
  have := min_mul_le (-(f*oc i)) (k i).1 (k i).2
  --> this : min (-(f * oc i) * max 0 ((↑i + 1) / 32 - (↑(fl u) + 1) / 2048) ^ n) (-(f * oc i) * max 0 ((↑i + 1) / 32 - ↑(fl u) / 2048) ^ n) ≤ -(f * oc i) * max 0 ((↑i + 1) / 32 - u) ^ n
  simp only [neg_mul, min_neg_neg, neg_le_neg_iff] at this; /-> this : f * oc i * max 0 ((↑i + 1) / 32 - u) ^ n ≤ max (f * oc i * …) (f * oc i * …) -/ exact this
lemma om_near (n) {u : ℝ} (h : 0 ≤ u) : Near (om (fac n) n u) (oM n (fl u)) (oR n (fl u)) := by
  have := om_mem (fac n) n h
  --> this : olo (fac n) n (fl u) ≤ om (fac n) n u ∧ om (fac n) n u ≤ ohi (fac n) n (fl u)
  unfold oM oR omi ora; /-> ⊢ Near (om (fac n) n u) ((olo (fac n) n (fl u) + ohi (fac n) n (fl u)) / 2) ((ohi (fac n) n (fl u) - olo (fac n) n (fl u)) / 2) -/ exact .mk (by linarith) (by linarith)
lemma om_zero {u : ℝ} (h : 1/2 ≤ u) (f n) : om f (n+1) u = 0 := sum_eq_zero fun k hk => by
  --> ⊢ ot f (n + 1) k u = 0
  have : (k:ℝ)+1 ≤ 16 := by exact_mod_cast mem_range.1 hk
  rw [ot, max_eq_left (by linarith)]; /-> ⊢ f * oc k * 0 ^ (n + 1) = 0 -/ simp
def hh (r1 r2 : ℝ) := 1/r1+1/r2
def cs (r1 r2 u : ℝ) := (r1^2+u^2-r2^2)/(2*r1*u)
def Y1 (r1 r2 u : ℝ) := P2 0 (r1+r2) u + (r1-r2)*P2 1 (r1+r2) u
def G1 (r1 r2 u : ℝ) := Y1 r1 r2 u*cs r1 r2 u + P2 2 (r1+r2) u
def Dv (r1 r2 u : ℝ) := PS 0 (r1+r2) u + P2 1 (r1+r2) u + (r1-r2)*PS 1 (r1+r2) u + (PU 0 (r1+r2) u + (r1-r2)*PU 1 (r1+r2) u)*cs r1 r2 u
  + 2/r1*Y1 r1 r2 u + PS 2 (r1+r2) u*cs r1 r2 u + PU 2 (r1+r2) u + 2/u*P2 2 (r1+r2) u
def YY (r1 r2 u : ℝ) := Y1 r1 r2 u^2 + P2 2 (r1+r2) u^2 + 2*Y1 r1 r2 u*P2 2 (r1+r2) u*cs r1 r2 u
def FF (P θ r1 r2 u : ℝ) := om 6 1 u + 2*om (-3) 2 u*(1-θ)/u + om 1 3 u*(2*P-2/u+YY r1 r2 u+YY r2 r1 u-Dv r1 r2 u-Dv r2 r1 u)
  + (om 1 3 u*θ/u - om (-3) 2 u)*(G1 r1 r2 u+G1 r2 r1 u)
lemma hh_le {r1 r2 L : ℝ} (a : 0 < r1) (b : 0 < r2) (t : |r1-r2| ≤ 1/2) (l : 1 ≤ L) (s : L ≤ r1+r2) : hh r1 r2 ≤ hbd L := by
  rw [abs_le] at t
  --> t : -(1 / 2) ≤ r1 - r2 ∧ r1 - r2 ≤ 1 / 2
  rw [hh, hbd, div_add_div _ _ a.ne' b.ne', div_le_div_iff₀ (by positivity) (by nlinarith)]
  --> ⊢ (1 * r2 + r1 * 1) * (L ^ 2 - 1 / 4) ≤ 4 * L * (r1 * r2)
  linarith [mul_le_mul_of_nonneg_left (sq_le_sq' t.1 t.2) (by linarith : 0 ≤ L), mul_nonneg (sub_nonneg.2 s) (by positivity : 0 ≤ L*(r1+r2))]
variable (F : PN.Facts)
include F
lemma om_nn {u : ℝ} (h : 0 ≤ u) : 0 ≤ om 1 3 u := by
  rcases le_or_gt (1/2) u with a | a
  --> a : 1 / 2 ≤ u
  · exact (om_zero a 1 2).ge
  --> a : u < 1 / 2
  · exact (F.2.1.2 _ ((Nat.floor_lt (by positivity)).2 (by push_cast; linarith))).trans (om_mem 1 3 h).1
lemma FF_le {P θ r1 r2 u : ℝ} (a : 0 < r1) (b : 0 < r2) (hu : 0 < u) (u1 : u < 1/2) (t : |r1-r2| ≤ u) (s : u ≤ r1+r2)
    (th : Near θ (1-thr (fl u)) (thr (fl u))) (hP : P ≤ if r1+r2 < 1.875 then 6*hh r1 r2 + Pe (fl (r1+r2)) else Ptl) :
    FF P θ r1 r2 u ≤ Sl (fl u) := by
  have w0 := om_nn F hu.le
  --> w0 : 0 ≤ om 1 3 u
  have hj : fl u < 1024 := (Nat.floor_lt (by positivity)).2 (by push_cast; /-> ⊢ 2048 * u < 1024 -/ linarith)
  have bu := flb hu.le
  --> bu : ↑(fl u) ≤ 2048 * u ∧ 2048 * u ≤ ↑(fl u) + 1
  have nu : Near u ((fl u+0.5)/2048) (1/4096) := .mk (by linarith) (by linarith)
  have n3 : Near (om 1 3 u) _ _ := om_near 3 hu.le
  --> n3 : Near (om 1 3 u) (oM 3 (fl u)) (oR 3 (fl u))
  have n2 : Near (om (-3) 2 u) _ _ := om_near 2 hu.le
  --> n2 : Near (om (-3) 2 u) (oM 2 (fl u)) (oR 2 (fl u))
  have n1 : Near (om 6 1 u) _ _ := om_near 1 hu.le
  --> n1 : Near (om 6 1 u) (oM 1 (fl u)) (oR 1 (fl u))
  have mono {Q} (h : P ≤ Q) : FF P θ r1 r2 u ≤ FF Q θ r1 r2 u := by unfold FF; /-> ⊢ om 6 1 u + 2 * om (-3) 2 u * (1 - θ) / u + om 1 3 u * (2 * P - 2 / u + YY r1 r2 u + YY r2 r1 u - Dv r1 r2 u - Dv r2 r1 u) + (om 1 3 u * θ / u - om (-3) 2 u) * (G1 r1 r2 u + G1 r2 r1 u) ≤ om 6 1 u + 2 * om (-3) 2 u * (1 - θ) / u + om 1 3 u * (2 * Q - 2 / u + YY r1 r2 u + YY r2 r1 u - Dv r1 r2 u - Dv r2 r1 u) + (om 1 3 u * θ / u - om (-3) 2 u) * (G1 r1 r2 u + G1 r2 r1 u) -/ gcongr
  split_ifs at hP with h <;> refine (mono hP).trans ?_
  swap
  --> h : ¬r1 + r2 < 1.875;  hP : P ≤ Ptl  ⊢ FF Ptl θ r1 r2 u ≤ Sl (fl u)
  · have z := Near.const 0
    --> z : Near 0 0 0
    have := pcell_le (F.2.2.2.2.2.2.1 _ hj) nu th n3 n2 n1 z z z z z z z z z w0 le_rfl zero_le_one le_rfl zero_le_one
    --> this : Poly Ptl (Sl (fl u)) u θ (om 1 3 u) (om (-3) 2 u) (om 6 1 u) 0 0 0 0 0 0 0 0 0 0 ≤ 0
    refine sub_nonpos.1 (nonpos_of_mul_nonpos_right (le_of_eq_of_le ?_ this) hu)
    --> ⊢ u * (FF Ptl θ r1 r2 u - Sl (fl u)) = Poly Ptl (Sl (fl u)) u θ (om 1 3 u) (om (-3) 2 u) (om 6 1 u) 0 0 0 0 0 0 0 0 0 0
    simp only [FF, Poly, YY, Dv, G1, Y1, add_comm r2 r1, P2_zero (not_lt.1 h) hu.le]; field_simp; ring
  --> h : r1 + r2 < 1.875;  hP : P ≤ 6 * hh r1 r2 + Pe (fl (r1 + r2))
  --> ⊢ FF (6 * hh r1 r2 + Pe (fl (r1 + r2))) θ r1 r2 u ≤ Sl (fl u)
  have sp : 0 < r1+r2 := by positivity
  have bs := flb sp.le
  --> bs : ↑(fl (r1 + r2)) ≤ 2048 * (r1 + r2) ∧ 2048 * (r1 + r2) ≤ ↑(fl (r1 + r2)) + 1
  have hi : fl (r1+r2) < 3840 := (Nat.floor_lt (by positivity)).2 (by push_cast; /-> ⊢ 2048 * (r1 + r2) < 3840 -/ linarith)
  have ij : fl u ≤ fl (r1+r2) := Nat.floor_le_floor (by linarith)
  have p1 := (div_le_one sp).2 s
  --> p1 : u / (r1 + r2) ≤ 1
  obtain ⟨m, hm, np⟩ : ∃ m < 2048/(fl (r1+r2)+1)+1, Near (u/(r1+r2)) (plo (fl (r1+r2)) (fl u) + ((m:ℕ)+0.5)*pst (fl (r1+r2)) (fl u)) (|pst (fl (r1+r2)) (fl u)|/2) := by
    generalize fl (r1+r2) = i at bs ⊢; generalize fl u = j at bu ⊢
    --> i : ℕ;  bs : ↑i ≤ 2048 * (r1 + r2) ∧ 2048 * (r1 + r2) ≤ ↑i + 1;  j : ℕ
    --> bu : ↑j ≤ 2048 * u ∧ 2048 * u ≤ ↑j + 1
    --> ⊢ ∃ m < 2048 / (i + 1) + 1, Near (u / (r1 + r2)) (plo i j + (↑m + 0.5) * pst i j) (|pst i j| / 2)
    have l : plo i j ≤ u/(r1+r2) := by rw [plo, ← mul_div_mul_left u _ (by norm_num : (2048:ℝ) ≠ 0)]; /-> ⊢ ↑j / (↑i + 1) ≤ 2048 * u / (2048 * (r1 + r2)) -/ gcongr <;> linarith
    have r : u/(r1+r2) ≤ phi i j := by
      unfold phi; split_ifs with g
      --> g : j < i  ⊢ u / (r1 + r2) ≤ (↑j + 1) / ↑i
      · have : 0 < i := by omega
        rw [← mul_div_mul_left u _ (by norm_num : (2048:ℝ) ≠ 0)]; /-> ⊢ 2048 * u / (2048 * (r1 + r2)) ≤ (↑j + 1) / ↑i -/ gcongr <;> linarith
      --> g : ¬j < i  ⊢ u / (r1 + r2) ≤ 1
      · exact p1
    have e : pst i j * ((2048/(i+1):ℕ)+1) = phi i j - plo i j := div_mul_cancel₀ _ (by positivity)
    have := le_abs_self (pst i j)
    --> this : pst i j ≤ |pst i j|
    rcases cover (fun m => plo i j + m*pst i j) (r := u/(r1+r2)) (by simpa) (2048/(i+1)) with g | ⟨m, hm, g, k⟩
    --> g : plo i j + ↑(2048 / (i + 1)) * pst i j ≤ u / (r1 + r2)
    · exact ⟨_, Nat.lt_add_one _, .mk (by linarith) (by linarith)⟩
    --> m : ℕ;  hm : m < 2048 / (i + 1);  g : plo i j + ↑m * pst i j ≤ u / (r1 + r2)
    --> k : u / (r1 + r2) ≤ plo i j + ↑(m + 1) * pst i j
    · push_cast at k; /-> k : u / (r1 + r2) ≤ plo i j + (↑m + 1) * pst i j -/ exact ⟨m, by omega, .mk (by linarith) (by linarith)⟩
  have fs := frac (x := 2048*(r1+r2)) (by positivity)
  --> fs : 0 ≤ 2048 * (r1 + r2) - ↑⌊2048 * (r1 + r2)⌋₊ ∧ 2048 * (r1 + r2) - ↑⌊2048 * (r1 + r2)⌋₊ ≤ 1
  have nS q : Near (PS q (r1+r2) u) _ _ := Near.lin _ _ (frac (x := 2048*u) (by positivity))
  --> nS : ∀ (q : ℕ), Near (PS q (r1 + r2) u) ((kS q (fl (r1 + r2)) (fl u) + kS q (fl (r1 + r2)) (fl u + 1)) / 2) (|kS q (fl (r1 + r2)) (fl u + 1) - kS q (fl (r1 + r2)) (fl u)| / 2)
  have nU q : Near (PU q (r1+r2) u) _ _ := Near.lin _ _ fs
  --> nU : ∀ (q : ℕ), Near (PU q (r1 + r2) u) ((kU q (fl (r1 + r2)) (fl u) + kU q (fl (r1 + r2) + 1) (fl u)) / 2) (|kU q (fl (r1 + r2) + 1) (fl u) - kU q (fl (r1 + r2)) (fl u)| / 2)
  have nV q := by
    have := (Near.lin (kn q (fl (r1+r2)) (fl u)) (kn q (fl (r1+r2)+1) (fl u)) fs).add
      ((Near.mk (x := u-fl u/2048) (c := 1/4096) (r := 1/4096) (by linarith) (by linarith)).mul (nU q))
    --> q : ℕ
    rw [PU, ← P2_eq q bs bu] at this; /-> this : Near (P2 q (r1 + r2) u) ((kn q (fl (r1 + r2)) (fl u) + kn q (fl (r1 + r2) + 1) (fl u)) / 2 + 1 / 4096 * ((kU q (fl (r1 + r2)) (fl u) + kU q (fl (r1 + r2) + 1) (fl u)) / 2)) (|kn q (fl (r1 + r2) + 1) (fl u) - kn q (fl (r1 + r2)) (fl u)| / 2 + mr (1 / 4096) (1 / 4096) ((kU q (fl (r1 + r2)) (fl u) + kU q (fl (r1 + r2) + 1) (fl u)) / 2) (|kU q (fl (r1 + r2) + 1) (fl u) - kU q (fl (r1 + r2)) (fl u)| / 2)) -/ exact this
  --> nV : ∀ (q : ℕ), Near (P2 q (r1 + r2) u) ((kn q (fl (r1 + r2)) (fl u) + kn q (fl (r1 + r2) + 1) (fl u)) / 2 + 1 / 4096 * ((kU q (fl (r1 + r2)) (fl u) + kU q (fl (r1 + r2) + 1) (fl u)) / 2)) (|kn q (fl (r1 + r2) + 1) (fl u) - kn q (fl (r1 + r2)) (fl u)| / 2 + mr (1 / 4096) (1 / 4096) ((kU q (fl (r1 + r2)) (fl u) + kU q (fl (r1 + r2) + 1) (fl u)) / 2) (|kU q (fl (r1 + r2) + 1) (fl u) - kU q (fl (r1 + r2)) (fl u)| / 2))
  have := pcell_le (τ := (r1-r2)^2/u^2) (F.2.2.2.2.2.2.2.1 _ hi (fl u) (by omega) m hm) nu th n3 n2 n1 (nV 0) (nS 0) (nU 0) (nV 1) (nU 1) (nV 2) (nS 2) (nU 2) np w0
    (by positivity) p1 (by positivity) ((div_le_one (by positivity)).2 (sq_le_sq' (abs_le.1 t).1 (abs_le.1 t).2))
  --> this : Poly (Pe (fl (r1 + r2))) (Sl (fl u)) u θ (om 1 3 u) (om (-3) 2 u) (om 6 1 u) (P2 0 (r1 + r2) u) (PS 0 (r1 + r2) u) (PU 0 (r1 + r2) u) (P2 1 (r1 + r2) u) (PU 1 (r1 + r2) u) (P2 2 (r1 + r2) u) (PS 2 (r1 + r2) u) (PU 2 (r1 + r2) u) (u / (r1 + r2)) ((r1 - r2) ^ 2 / u ^ 2) ≤ 0
  refine sub_nonpos.1 (nonpos_of_mul_nonpos_right (a := 4*u*r1*r2/(r1+r2)^2) (le_of_eq_of_le ?_ this) (by positivity))
  --> ⊢ 4 * u * r1 * r2 / (r1 + r2) ^ 2 * (… - Sl (fl u)) = Poly (Pe (fl (r1 + r2))) (Sl (fl u)) u θ (om 1 3 u) (om (-3) 2 u) (om 6 1 u) (P2 0 (r1 + r2) u) (PS 0 (r1 + r2) u) (PU 0 (r1 + r2) u) (P2 1 (r1 + r2) u) (PU 1 (r1 + r2) u) (P2 2 (r1 + r2) u) (PS 2 (r1 + r2) u) (PU 2 (r1 + r2) u) (u / (r1 + r2)) ((r1 - r2) ^ 2 / u ^ 2)
  simp only [FF, Poly, YY, Dv, G1, Y1, add_comm r2 r1, cs, hh]; clear * - a b hu sp; field_simp; ring
def sA (A : ℕ) (x y : Space) := ‖x-Rc A‖+‖y-Rc A‖
def KK (x y : Space) := Lb (cni (fl (sA 0 x y))) 5
lemma nearest {x y : Space} (hx : ∀ A, x-Rc A ≠ 0) (hy : ∀ A, y-Rc A ≠ 0) (hu : ‖x-y‖ < 1/2) :
    ∃ A < 4, (∀ B < 4, B ≠ A → 1.875 ≤ sA B x y) ∧
      Vn x + Vn y - KK x y + Uel ≤ if sA A x y < 1.875 then 6*hh ‖x-Rc A‖ ‖y-Rc A‖ + Pe (fl (sA A x y)) else Ptl := by
  obtain ⟨A, hA, mn⟩ := exists_min_image (range 4) (sA · x y) ⟨0, by simp⟩
  --> A : ℕ;  hA : A ∈ range 4;  mn : ∀ x' ∈ range 4, sA A x y ≤ sA x' x y
  simp only [mem_range] at hA mn
  --> hA : A < 4;  mn : ∀ x' < 4, sA A x y ≤ sA x' x y
  have tri B : 2*√(cD A B) ≤ sA A x y + sA B x y := by
    rw [← Rc_sq, Real.sqrt_sq (norm_nonneg _)]; unfold sA; simp only [← dist_eq_norm]
    --> ⊢ 2 * dist (Rc A) (Rc B) ≤ dist x (Rc A) + dist y (Rc A) + (dist x (Rc B) + dist y (Rc B))
    linarith [dist_triangle_left (Rc A) (Rc B) x, dist_triangle_left (Rc A) (Rc B) y]
  have d B (hB : B < 4) (n : B ≠ A) := (F.2.2.1 A hA B hB).resolve_left n.symm
  --> d : ∀ B < 4, B ≠ A → 1.875 ≤ √(cD A B)
  have far B (hB : B < 4) (n : B ≠ A) : 1.875 ≤ sA B x y := by linarith [tri B, mn B hB, d B hB n]
  have k B L (l : 1 ≤ L) (h : L ≤ sA B x y) := mul_le_mul_of_nonneg_left (hh_le (norm_pos_iff.2 (hx B)) (norm_pos_iff.2 (hy B))
    ((abs_norm_sub_norm_le _ _).trans (by simpa using hu.le)) l h) (nuZ_nn B)
  --> k : ∀ (B : ℕ) (L : ℝ), 1 ≤ L → L ≤ sA B x y → nuZ B * hh ‖x - Rc B‖ ‖y - Rc B‖ ≤ nuZ B * hbd L
  have e : Vn x + Vn y = ∑ B ∈ range 4, nuZ B*hh ‖x-Rc B‖ ‖y-Rc B‖ := by simp only [Vn, hh, mul_add, mul_one_div, sum_add_distrib]
  have k1 (h : 1.875 ≤ sA 0 x y) : KK x y = Lb 1 5 := by rw [KK, cni, if_neg (not_lt.2 (Nat.le_floor (by push_cast; /-> ⊢ 3840 ≤ 2048 * sA 0 x y -/ linarith)))]
  refine ⟨A, hA, far, ?_⟩
  --> ⊢ Vn x + Vn y - KK x y + Uel ≤ if sA A x y < 1.875 then 6 * hh ‖x - Rc A‖ ‖y - Rc A‖ + Pe (fl (sA A x y)) else Ptl
  rw [e]; split_ifs with h
  swap
  --> h : ¬sA A x y < 1.875  ⊢ ∑ B ∈ range 4, nuZ B * hh ‖x - Rc B‖ ‖y - Rc B‖ - KK x y + Uel ≤ Ptl
  · rw [k1 (by linarith [mn 0 (by norm_num)])]
    --> ⊢ ∑ B ∈ range 4, nuZ B * hh ‖x - Rc B‖ ‖y - Rc B‖ - Lb 1 5 + Uel ≤ Ptl
    refine le_trans (add_le_add (sub_le_sub_right (sum_le_sum fun B hB => k B _ (le_max_of_le_left (by norm_num)) ?_) _) le_rfl) (F.2.2.2.2.2.1 A hA)
    --> B : ℕ;  hB : B ∈ range 4  ⊢ max 1.875 √(cD A B) ≤ sA B x y
    have := mn B (mem_range.1 hB)
    --> this : sA A x y ≤ sA B x y
    exact max_le (by linarith) (by linarith [tri B])
  --> h : sA A x y < 1.875  ⊢ ∑ B ∈ range 4, nuZ B * hh ‖x - Rc B‖ ‖y - Rc B‖ - KK x y + Uel ≤ …
  have a := norm_pos_iff.2 (hx A); have b := norm_pos_iff.2 (hy A)
  --> a : 0 < ‖x - Rc A‖;  b : 0 < ‖y - Rc A‖
  have sp : 0 < sA A x y := add_pos a b
  have bs := flb sp.le
  --> bs : ↑(fl (sA A x y)) ≤ 2048 * sA A x y ∧ 2048 * sA A x y ≤ ↑(fl (sA A x y)) + 1
  have hi : fl (sA A x y) < 3840 := (Nat.floor_lt (by positivity)).2 (by push_cast; /-> ⊢ 2048 * sA A x y < 3840 -/ linarith)
  have p := F.2.2.2.2.1 _ hi A hA
  --> p : Pn A ((↑(fl (sA A x y)) + 1) / 2048) - Lb (if A = 0 then cni (fl (sA A x y)) else 1) 5 + Uel ≤ Pe (fl (sA A x y))
  have : KK x y = Lb (if A = 0 then cni (fl (sA A x y)) else 1) 5 := by
    split_ifs with g
    --> g : A = 0  ⊢ KK x y = Lb (cni (fl (sA A x y))) 5
    · rw [g, KK]
    --> g : ¬A = 0  ⊢ KK x y = Lb 1 5
    · exact k1 (far 0 (by norm_num) (Ne.symm g))
  have q : ∑ B ∈ range 4, (nuZ B*hh ‖x-Rc B‖ ‖y-Rc B‖ - if B = A then 6*hh ‖x-Rc A‖ ‖y-Rc A‖ else 0) ≤ Pn A ((fl (sA A x y)+1)/2048) := by
    refine sum_le_sum fun B hB => ?_
    --> B : ℕ;  hB : B ∈ range 4
    --> ⊢ … ≤ if B = A then (nuZ A - 6) * (4 / ((↑(fl (sA A x y)) + 1) / 2048)) else nuZ B * hbd (2 * √(cD A B) - (↑(fl (sA A x y)) + 1) / 2048)
    split_ifs with g
    --> g : B = A  ⊢ nuZ B * hh ‖x - Rc B‖ ‖y - Rc B‖ - 6 * hh ‖x - Rc A‖ ‖y - Rc A‖ ≤ …
    · rw [g, ← sub_mul]
      --> ⊢ (nuZ A - 6) * hh ‖x - Rc A‖ ‖y - Rc A‖ ≤ (nuZ A - 6) * (4 / ((↑(fl (sA A x y)) + 1) / 2048))
      refine mul_le_mul_of_nonpos_left ?_ (by unfold nuZ; /-> ⊢ (if A = 0 then 6 else if A = 1 then 4 else if A = 2 then 2 else if A = 3 then 1 else 0) - 6 ≤ 0 -/ split_ifs <;> norm_num)
      --> ⊢ 4 / ((↑(fl (sA A x y)) + 1) / 2048) ≤ hh ‖x - Rc A‖ ‖y - Rc A‖
      trans 4/sA A x y
      --> ⊢ 4 / ((↑(fl (sA A x y)) + 1) / 2048) ≤ 4 / sA A x y
      · gcongr; /-> ⊢ sA A x y ≤ (↑(fl (sA A x y)) + 1) / 2048 -/ linarith
      --> ⊢ 4 / sA A x y ≤ hh ‖x - Rc A‖ ‖y - Rc A‖
      rw [hh, div_add_div _ _ a.ne' b.ne', div_le_div_iff₀ sp (by positivity), sA]; /-> ⊢ 4 * (‖x - Rc A‖ * ‖y - Rc A‖) ≤ (1 * ‖y - Rc A‖ + ‖x - Rc A‖ * 1) * (‖x - Rc A‖ + ‖y - Rc A‖) -/ linarith [sq_nonneg (‖x-Rc A‖-‖y-Rc A‖)]
    --> g : ¬B = A
    --> ⊢ nuZ B * hh ‖x - Rc B‖ ‖y - Rc B‖ - 0 ≤ nuZ B * hbd (2 * √(cD A B) - (↑(fl (sA A x y)) + 1) / 2048)
    · rw [sub_zero]; /-> ⊢ nuZ B * hh ‖x - Rc B‖ ‖y - Rc B‖ ≤ nuZ B * hbd (2 * √(cD A B) - (↑(fl (sA A x y)) + 1) / 2048) -/ exact k B _ (by linarith [d B (mem_range.1 hB) g]) (by linarith [tri B])
  rw [sum_sub_distrib, sum_ite_eq', if_pos (mem_range.2 hA)] at q
  --> q : ∑ x_1 ∈ range 4, nuZ x_1 * hh ‖x - Rc x_1‖ ‖y - Rc x_1‖ - 6 * hh ‖x - Rc A‖ ‖y - Rc A‖ ≤ …
  linarith
end W
end
end

-- Module Geo
section
noncomputable section
open QM Numerics Finset Filter Topology
namespace W
attribute [local irreducible] P2 PL kn Lb Kf
lemma d_max (n : ℕ) (x : ℝ) : HasDerivAt (fun x : ℝ => max 0 x^(n+2)) ((n+2)*max 0 x^(n+1)) x := …  -- left out, as it's much like another proof
lemma om_d (f g : ℝ) (n : ℕ) (h : g = -(n+2)*f) (u) : HasDerivAt (om f (n+2)) (om g (n+1) u) u :=
  HasDerivAt.fun_sum fun k _ => (((d_max n _).comp u ((hasDerivAt_id' u).const_sub ((k+1)/32:ℝ))).const_mul (f*oc k)).congr_deriv (by rw [ot, h]; /-> ⊢ f * oc k * ((↑n + 2) * max 0 ((↑k + 1) / 32 - u) ^ (n + 1) * -1) = -(↑n + 2) * f * oc k * max 0 ((↑k + 1) / 32 - u) ^ (n + 1) -/ ring)
def ir (a u : ℝ) := (√(u^2+a^2))⁻¹
def w0 (a u : ℝ) := om 1 3 u * ir a u
def w1 (a u : ℝ) := om (-3) 2 u * ir a u - om 1 3 u * u * ir a u^3
def w2 (a u : ℝ) := om 6 1 u * ir a u - (2*om (-3) 2 u*u + om 1 3 u)*ir a u^3 + 3*om 1 3 u*u^2*ir a u^5
variable {a : ℝ} {i j : Fin 7} {ψ : Config 7 → ℝ}
lemma ir_nn (a u) : 0 ≤ ir a u := by unfold ir; /-> ⊢ 0 ≤ (√(u ^ 2 + a ^ 2))⁻¹ -/ positivity
lemma ir_d (h : 0 < a) (u) : HasDerivAt (ir a) (-u*ir a u^3) u :=
  ((((hasDerivAt_pow 2 u).add_const (a^2)).sqrt (by positivity)).fun_inv (by positivity)).congr_deriv (by unfold ir; push_cast; ring)
lemma w0_d (h : 0 < a) (u) : HasDerivAt (w0 a) (w1 a u) u :=
  ((om_d 1 (-3) 1 (by norm_num) u).fun_mul (ir_d h u)).congr_deriv (by unfold w1; norm_num; /-> ⊢ om (-3) 2 u * ir a u + -(om 1 3 u * (u * ir a u ^ 3)) = om (-3) 2 u * ir a u - om 1 3 u * u * ir a u ^ 3 -/ ring)
lemma w1_d (h : 0 < a) (u) : HasDerivAt (w1 a) (w2 a u) u :=
  (((om_d (-3) 6 0 (by norm_num) u).fun_mul (ir_d h u)).fun_sub (((om_d 1 (-3) 1 (by norm_num) u).fun_mul (hasDerivAt_id' u)).fun_mul ((ir_d h u).fun_pow 3))).congr_deriv (by unfold w2; norm_num; /-> ⊢ om 6 1 u * ir a u + -(om (-3) 2 u * (u * ir a u ^ 3)) - ((om (-3) 2 u * u + om 1 3 u) * ir a u ^ 3 + -(om 1 3 u * u * (3 * ir a u ^ 2 * (u * ir a u ^ 3)))) = om 6 1 u * ir a u - (2 * om (-3) 2 u * u + om 1 3 u) * ir a u ^ 3 + 3 * om 1 3 u * u ^ 2 * ir a u ^ 5 -/ ring)
lemma ir_t (h : 0 < a) {u : Config 7 → ℝ} (hu : Tempered u) : Tempered fun x => ir a (u x) :=
  (Tempered.sqrt (f := fun x => u x^2+a^2) (by fun_prop) (pow_pos h 2) fun x => by nlinarith).inv h fun x => Real.le_sqrt_of_sq_le (by nlinarith)
@[fun_prop] lemma om_t (f n) {u : Config 7 → ℝ} (hu : Tempered u) : Tempered fun x => om f n (u x) := by unfold om ot; /-> ⊢ Tempered fun x => ∑ k ∈ range 16, f * oc k * max 0 ((↑k + 1) / 32 - u x) ^ n -/ fun_prop
def wp (a : ℝ) (i j : Fin 7) (x : Config 7) := w0 a ‖x i-x j‖
lemma wp_t (h : 0 < a) (i j) : Tempered (wp a i j) := (om_t _ _ (by fun_prop)).mul (ir_t h (by fun_prop))
lemma w1_t (h : 0 < a) (i j : Fin 7) : Tempered fun x : Config 7 => w1 a ‖x i-x j‖ :=
  ((om_t _ _ (by fun_prop)).mul (ir_t h (by fun_prop))).sub (((om_t _ _ (by fun_prop)).mul (by fun_prop)).mul ((ir_t h (by fun_prop)).pow 3))
lemma wp_comm : wp a i j = wp a j i := by ext x; /-> x : Config 7  ⊢ wp a i j x = wp a j i x -/ rw [wp, wp, norm_sub_rev]
lemma mv (x : Config 7) (t : ℝ) (v : Space) : (x + t • (Slice.one i).embed v) j = if j = i then x j + t • v else x j := by
  split_ifs with h <;> simp [Slice.one, h]
abbrev gi (i : Fin 7) (f : Config 7 → ℝ) (x : Config 7) := gr (Slice.one i) f x
lemma gi_sq (x) : gradSqOf i ψ x = ‖gi i ψ x‖^2 := by rw [nsq]; /-> ⊢ gradSqOf i ψ x = ∑ k, (gi i ψ x).ofLp k ^ 2 -/ rfl
lemma gi_u (h : i ≠ j) {f g : ℝ → ℝ} (d : ∀ u, HasDerivAt f (g u) u) {x : Config 7} (n : x i-x j ≠ 0) :
    gi i (fun x => f ‖x i-x j‖) x = g ‖x i-x j‖ • nv (x i-x j) := by
  refine ext_inner_right ℝ fun v => ?_
  --> v : Space  ⊢ inner ℝ (gi i (fun x => f ‖x i - x j‖) x) v = inner ℝ (g ‖x i - x j‖ • nv (x i - x j)) v
  rw [← pd_gr, real_inner_smul_left]
  --> ⊢ pd ((Slice.one i).embed v) (fun x => f ‖x i - x j‖) x = g ‖x i - x j‖ * inner ℝ (nv (x i - x j)) v
  apply pd_of_line ((d _).differentiableAt.comp x (DifferentiableAt.norm ℝ (f := fun x : Config 7 => x i-x j) (by fun_prop) n))
  --> ⊢ HasDerivAt (fun t => (f ∘ fun y => ‖y i - y j‖) (x + t • (Slice.one i).embed v)) (g ‖x i - x j‖ * inner ℝ (nv (x i - x j)) v) 0
  simp only [Function.comp, mv, if_true, h.symm, if_false, add_sub_right_comm]
  --> ⊢ HasDerivAt (fun t => f ‖x i - x j + t • v‖) (g ‖x i - x j‖ * inner ℝ (nv (x i - x j)) v) 0
  exact (d _).comp_of_eq 0 (d_norm n v) (by simp)
lemma divu (h : i ≠ j) (hψ : Test ψ) {f : Config 7 → ℝ} (hf : Tempered f) :
    Z0 fun x => 2*f x*ψ x*inner ℝ (gi i ψ x) (nv (x i-x j)) + (inner ℝ (gi i f x) (nv (x i-x j)) + 2/‖x i-x j‖*f x)*ψ x^2 := by
  have e f x : gr (Slice.relative h 1) f x = gi i f x := by simp [gr, Slice.relative]
  simpa only [e, Slice.relative_get, sub_zero] using div1 (Slice.relative h 1) 0 hψ hf
lemma cs_eq (x y R : Space) : inner ℝ (nv (x-R)) (nv (x-y)) = cs ‖x-R‖ ‖y-R‖ ‖x-y‖ := by rw [nv_inner, sub_sub_sub_cancel_left]; /-> ⊢ (‖x - R‖ ^ 2 + ‖x - y‖ ^ 2 - ‖y - R‖ ^ 2) / (2 * ‖x - R‖ * ‖x - y‖) = cs ‖x - R‖ ‖y - R‖ ‖x - y‖ -/ rfl
def IA (a : ℝ) (A : ℕ) (x y g : Space) (p : ℝ) :=
  2*w0 a ‖x-y‖*p*inner ℝ g (Y1 ‖x-Rc A‖ ‖y-Rc A‖ ‖x-y‖ • nv (x-Rc A) + P2 2 (‖x-Rc A‖+‖y-Rc A‖) ‖x-y‖ • nv (x-y))
  + (w0 a ‖x-y‖*Dv ‖x-Rc A‖ ‖y-Rc A‖ ‖x-y‖ + w1 a ‖x-y‖*G1 ‖x-Rc A‖ ‖y-Rc A‖ ‖x-y‖)*p^2
def IU (a : ℝ) (x y g : Space) (p : ℝ) := w1 a ‖x-y‖*p*inner ℝ g (nv (x-y)) + (w2 a ‖x-y‖/2 + w1 a ‖x-y‖/‖x-y‖)*p^2
lemma ae_ij (h : i ≠ j) : ∀ᵐ x : Config 7, x i-x j ≠ 0 := ae_distinct.mono fun _ g => sub_ne_zero.2 (g i j h)
lemma ae_R {N} (i : Fin N) : ∀ᵐ x : Config N, ∀ A, x i-Rc A ≠ 0 := ae_all_iff.2 fun A => slice_ne (.one i) (Rc A)
lemma IU_z (ha : 0 < a) (h : i ≠ j) (hψ : Test ψ) : Z0 fun x => IU a (x i) (x j) (gi i ψ x) (ψ x) := by
  refine ((divu h hψ (w1_t ha i j)).mul (1/2)).congr ?_
  --> ⊢ ∀ᵐ (x : Config 7), 1 / 2 * (2 * w1 a ‖x i - x j‖ * ψ x * inner ℝ (gi i ψ x) (nv (x i - x j)) + (inner ℝ (gi i (fun x => w1 a ‖x i - x j‖) x) (nv (x i - x j)) + 2 / ‖x i - x j‖ * w1 a ‖x i - x j‖) * ψ x ^ 2) = IU a (x i) (x j) (gi i ψ x) (ψ x)
  filter_upwards [ae_ij h] with x n
  --> x : Config 7;  n : x i - x j ≠ 0
  rw [gi_u h (w1_d ha) n, real_inner_smul_left, nv_self n, IU]; /-> ⊢ 1 / 2 * (… + (w2 a ‖x i - x j‖ * 1 + 2 / ‖x i - x j‖ * w1 a ‖x i - x j‖) * ψ x ^ 2) = w1 a ‖x i - x j‖ * ψ x * inner ℝ (gi i ψ x) (nv (x i - x j)) + (w2 a ‖x i - x j‖ / 2 + w1 a ‖x i - x j‖ / ‖x i - x j‖) * ψ x ^ 2 -/ ring
lemma IA_z (ha : 0 < a) (h : i ≠ j) (hψ : Test ψ) (A) : Z0 fun x => IA a A (x i) (x j) (gi i ψ x) (ψ x) := by
  have t1 : Tempered fun x => wp a i j x * Y1 ‖x i-Rc A‖ ‖x j-Rc A‖ ‖x i-x j‖ := (wp_t ha i j).mul (by unfold Y1; /-> ⊢ Tempered fun x => P2 0 (‖x i - Rc A‖ + ‖x j - Rc A‖) ‖x i - x j‖ + (‖x i - Rc A‖ - ‖x j - Rc A‖) * P2 1 (‖x i - Rc A‖ + ‖x j - Rc A‖) ‖x i - x j‖ -/ fun_prop)
  have t2 : Tempered fun x => wp a i j x * P2 2 (‖x i-Rc A‖+‖x j-Rc A‖) ‖x i-x j‖ := (wp_t ha i j).mul (by fun_prop)
  refine ((div1 (.one i) (Rc A) hψ t1).add (divu h hψ t2)).congr ?_
  filter_upwards [ae_ij h, ae_R i, t1.ae_differentiableAt, t2.ae_differentiableAt, slice_off (Slice.relative h 1) 0 2048 (by norm_num),
    ae_off (f := fun x : Config 7 => ‖x i-Rc A‖+‖x j-Rc A‖) ((cvx (.one i) (Rc A)).add (cvx (.one j) (Rc A))) (by fun_prop) 2048 (by norm_num)
      ⟨fun _ => Rc A, by simp⟩ ((ae_R i).mono fun x h => by have := norm_pos_iff.2 (h A); positivity)] with x n m d1 d2 ou os
  --> x : Config 7;  n : x i - x j ≠ 0;  m : ∀ (A : ℕ), x i - Rc A ≠ 0
  --> d1 : DifferentiableAt ℝ (fun x => wp a i j x * Y1 ‖x i - Rc A‖ ‖x j - Rc A‖ ‖x i - x j‖) x
  --> d2 : DifferentiableAt ℝ (fun x => wp a i j x * P2 2 (‖x i - Rc A‖ + ‖x j - Rc A‖) ‖x i - x j‖) x
  --> ou : Off (2048 * ‖(Slice.relative h 1).get x - 0‖);  os : Off (2048 * (‖x i - Rc A‖ + ‖x j - Rc A‖))
  --> ⊢ (long)
  have dw v := (w0_d ha _).comp 0 (d_norm n v)
  --> dw : ∀ (v : Space), HasDerivAt (w0 a ∘ fun t => ‖x i - x j + t • v‖) (w1 a ‖x i - x j + 0 • v‖ * inner ℝ (nv (x i - x j)) v) 0
  --> ⊢ (long)
  have dp q v := P2_d q ((d_norm (m A) v).add_const ‖x j-Rc A‖) (d_norm n v) (by simpa using os) (by simpa using ou)
  --> dp : ∀ (q : ℕ) (v : Space), HasDerivAt (fun t => P2 q (‖x i - Rc A + t • v‖ + ‖x j - Rc A‖) ‖x i - x j + t • v‖) (PS q (‖x i - Rc A + 0 • v‖ + ‖x j - Rc A‖) ‖x i - x j + 0 • v‖ * inner ℝ (nv (x i - Rc A)) v + PU q (‖x i - Rc A + 0 • v‖ + ‖x j - Rc A‖) ‖x i - x j + 0 • v‖ * inner ℝ (nv (x i - x j)) v) 0
  --> ⊢ (long)
  have e1 v := pd_of_line (v := (Slice.one i).embed v) d1 (((dw v).fun_mul ((dp 0 v).fun_add (((d_norm (m A) v).sub_const ‖x j-Rc A‖).fun_mul (dp 1 v)))).congr_of_eventuallyEq
    (.of_forall fun t => by simp only [wp, Y1, Function.comp, mv, if_true, h.symm, if_false, add_sub_right_comm]))
  have e2 v := pd_of_line (v := (Slice.one i).embed v) d2 (((dw v).fun_mul (dp 2 v)).congr_of_eventuallyEq
    (.of_forall fun t => by simp only [wp, Function.comp, mv, if_true, h.symm, if_false, add_sub_right_comm]))
  simp only [pd_gr] at e1 e2
  rw [e1, e2]
  simp only [Slice.one_get, Function.comp, zero_smul, add_zero, nv_self n, nv_self (m A), real_inner_comm (nv (x i-Rc A)) (nv (x i-x j)), cs_eq (x i) (x j) (Rc A),
    IA, inner_add_right, real_inner_smul_right, wp, Dv, G1, Y1, gi]
  ring
lemma spike_eq (a u) : 4*Real.pi*spike a u = 3*a^2*ir a u^5 := by
  unfold spike ir; rw [inv_pow]; /-> ⊢ 4 * Real.pi * (3 * a ^ 2 / (4 * Real.pi * √(u ^ 2 + a ^ 2) ^ 5)) = 3 * a ^ 2 * (√(u ^ 2 + a ^ 2) ^ 5)⁻¹ -/ field_simp
def SS (u : ℝ) := 1/u - Kf 0 u
variable (F : PN.Facts) (L : Low.Facts)
include F L
lemma pointw (ha : 0 < a) (a1 : a < 1e-8) {x y : Space} (hx : ∀ A, x-Rc A ≠ 0) (hy : ∀ A, y-Rc A ≠ 0) (n : x-y ≠ 0) (g k : Space) (p : ℝ) :
    (4*Real.pi*spike a ‖x-y‖ - Lam*SS ‖x-y‖ - 3*a^2*2048^5)*p^2 ≤
    w0 a ‖x-y‖*(‖g‖^2+‖k‖^2 + 2*(1/‖x-y‖-(Vn x+Vn y-KK x y+Uel))*p^2) + w1 a ‖x-y‖*p*(inner ℝ g (nv (x-y)) + inner ℝ k (nv (y-x)))
      + ((∑ A ∈ range 4, (IA a A x y g p + IA a A y x k p)) + -1*(IU a x y g p + IU a y x k p)) := by
  have up := norm_pos_iff.2 n
  --> up : 0 < ‖x - y‖
  have S0 : 0 ≤ Lam*SS ‖x-y‖ := mul_nonneg F.1 (sub_nonneg.2 (Kf_le L (by norm_num) up))
  have i0 := ir_nn a ‖x-y‖
  --> i0 : 0 ≤ ir a ‖x - y‖
  have il : ir a ‖x-y‖ ≤ ‖x-y‖⁻¹ := inv_anti₀ up (Real.le_sqrt_of_sq_le (by nlinarith))
  have big (h : 1 ≤ 2048*‖x-y‖) : ir a ‖x-y‖ ≤ 2048 := il.trans (by rwa [inv_le_iff_one_le_mul₀ up])
  have o0 := om_nn F up.le
  --> o0 : 0 ≤ om 1 3 ‖x - y‖
  have bu := flb up.le
  --> bu : ↑(fl ‖x - y‖) ≤ 2048 * ‖x - y‖ ∧ 2048 * ‖x - y‖ ≤ ↑(fl ‖x - y‖) + 1
  have b1 (h : fl ‖x-y‖ ≠ 0) := big (Nat.floor_pos.1 (Nat.pos_of_ne_zero h))
  --> b1 : fl ‖x - y‖ ≠ 0 → ir a ‖x - y‖ ≤ 2048
  have sp : 4*Real.pi*spike a ‖x-y‖ ≤ om 1 3 ‖x-y‖*(3*a^2*ir a ‖x-y‖^5) + 3*a^2*2048^5 := by
    rw [spike_eq]
    --> ⊢ 3 * a ^ 2 * ir a ‖x - y‖ ^ 5 ≤ om 1 3 ‖x - y‖ * (3 * a ^ 2 * ir a ‖x - y‖ ^ 5) + 3 * a ^ 2 * 2048 ^ 5
    by_cases h : fl ‖x-y‖ = 0
    --> h : fl ‖x - y‖ = 0
    · exact le_add_of_le_of_nonneg (le_mul_of_one_le_left (by positivity) (F.2.1.1.trans (h ▸ (om_mem 1 3 up.le).1))) (by positivity)
    --> h : ¬fl ‖x - y‖ = 0
    · have := b1 h; /-> this : ir a ‖x - y‖ ≤ 2048 -/ exact le_add_of_nonneg_of_le (by positivity) (by gcongr)
  rcases le_or_gt (1/2) ‖x-y‖ with h | h
  --> h : 1 / 2 ≤ ‖x - y‖
  · simp only [IA, IU, w0, w1, w2, norm_sub_rev y x, om_zero h, zero_mul, mul_zero, add_zero, sub_zero, zero_div, sum_const_zero] at sp ⊢
    --> sp : 4 * Real.pi * spike a ‖x - y‖ ≤ 0 + 3 * a ^ 2 * 2048 ^ 5
    --> ⊢ (4 * Real.pi * spike a ‖x - y‖ - Lam * SS ‖x - y‖ - 3 * a ^ 2 * 2048 ^ 5) * p ^ 2 ≤ 0
    exact mul_nonpos_of_nonpos_of_nonneg (by linarith) (sq_nonneg _)
  --> h : ‖x - y‖ < 1 / 2
  obtain ⟨A, hA, far, hP⟩ := nearest F hx hy h
  --> A : ℕ;  hA : A < 4;  far : ∀ B < 4, B ≠ A → 1.875 ≤ sA B x y
  --> hP : Vn x + Vn y - KK x y + Uel ≤ if sA A x y < 1.875 then 6 * hh ‖x - Rc A‖ ‖y - Rc A‖ + Pe (fl (sA A x y)) else Ptl
  rw [sum_eq_single_of_mem A (mem_range.2 hA) fun B hB n => by
    --> B : ℕ;  hB : B ∈ range 4;  n : B ≠ A  ⊢ IA a B x y g p + IA a B y x k p = 0
    have := far B (mem_range.1 hB) n; rw [sA] at this
    --> this : 1.875 ≤ ‖x - Rc B‖ + ‖y - Rc B‖
    simp [IA, Dv, G1, Y1, norm_sub_rev y x, add_comm ‖y-Rc B‖, P2_zero this up.le]]
  --> ⊢ … ≤ … + (IA a A x y g p + IA a A y x k p + -1 * (IU a x y g p + IU a y x k p))
  have sq {x y : Space} (hx : x-Rc A ≠ 0) (n : x-y ≠ 0) (g : Space) : 0 ≤ w0 a ‖x-y‖*(‖g‖^2 + YY ‖x-Rc A‖ ‖y-Rc A‖ ‖x-y‖*p^2 +
      2*p*inner ℝ g (Y1 ‖x-Rc A‖ ‖y-Rc A‖ ‖x-y‖ • nv (x-Rc A) + P2 2 (‖x-Rc A‖+‖y-Rc A‖) ‖x-y‖ • nv (x-y))) := by
    refine mul_nonneg (mul_nonneg (om_nn F (norm_nonneg _)) (ir_nn _ _)) ?_
    --> ⊢ 0 ≤ ‖g‖ ^ 2 + YY ‖x - Rc A‖ ‖y - Rc A‖ ‖x - y‖ * p ^ 2 + 2 * p * inner ℝ g (Y1 ‖x - Rc A‖ ‖y - Rc A‖ ‖x - y‖ • nv (x - Rc A) + P2 2 (‖x - Rc A‖ + ‖y - Rc A‖) ‖x - y‖ • nv (x - y))
    have := sq_nonneg ‖g + p • (Y1 ‖x-Rc A‖ ‖y-Rc A‖ ‖x-y‖ • nv (x-Rc A) + P2 2 (‖x-Rc A‖+‖y-Rc A‖) ‖x-y‖ • nv (x-y))‖
    --> this : 0 ≤ ‖g + p • (Y1 ‖x - Rc A‖ ‖y - Rc A‖ ‖x - y‖ • nv (x - Rc A) + P2 2 (‖x - Rc A‖ + ‖y - Rc A‖) ‖x - y‖ • nv (x - y))‖ ^ 2
    simp only [norm_add_sq_real, norm_smul, mul_pow, Real.norm_eq_abs, sq_abs, real_inner_smul_left, real_inner_smul_right, nv_norm hx, nv_norm n, cs_eq] at this
    --> this : 0 ≤ ‖g‖ ^ 2 + 2 * (p * inner ℝ g …) + p ^ 2 * (Y1 ‖x - Rc A‖ ‖y - Rc A‖ ‖x - y‖ ^ 2 * 1 ^ 2 + 2 * (P2 2 (‖x - Rc A‖ + ‖y - Rc A‖) ‖x - y‖ * (Y1 ‖x - Rc A‖ ‖y - Rc A‖ ‖x - y‖ * cs ‖x - Rc A‖ ‖y - Rc A‖ ‖x - y‖)) + P2 2 (‖x - Rc A‖ + ‖y - Rc A‖) ‖x - y‖ ^ 2 * 1 ^ 2)
    unfold YY; /-> ⊢ 0 ≤ ‖g‖ ^ 2 + (Y1 ‖x - Rc A‖ ‖y - Rc A‖ ‖x - y‖ ^ 2 + … ^ 2 + 2 * Y1 ‖x - Rc A‖ ‖y - Rc A‖ ‖x - y‖ * P2 2 (‖x - Rc A‖ + ‖y - Rc A‖) ‖x - y‖ * cs ‖x - Rc A‖ ‖y - Rc A‖ ‖x - y‖) * p ^ 2 + 2 * p * inner ℝ g (Y1 ‖x - Rc A‖ ‖y - Rc A‖ ‖x - y‖ • nv (x - Rc A) + P2 2 (‖x - Rc A‖ + ‖y - Rc A‖) ‖x - y‖ • nv (x - y)) -/ linarith
  have s1 := sq (hx A) n g
  --> s1 : 0 ≤ w0 a ‖x - y‖ * (‖g‖ ^ 2 + YY ‖x - Rc A‖ ‖y - Rc A‖ ‖x - y‖ * p ^ 2 + 2 * p * inner ℝ g (Y1 ‖x - Rc A‖ ‖y - Rc A‖ ‖x - y‖ • nv (x - Rc A) + P2 2 (‖x - Rc A‖ + ‖y - Rc A‖) ‖x - y‖ • nv (x - y)))
  have s2 := sq (hy A) (sub_ne_zero.2 (sub_ne_zero.1 n).symm) k
  --> s2 : 0 ≤ w0 a ‖y - x‖ * (‖k‖ ^ 2 + YY ‖y - Rc A‖ ‖x - Rc A‖ ‖y - x‖ * p ^ 2 + 2 * p * inner ℝ k (Y1 ‖y - Rc A‖ ‖x - Rc A‖ ‖y - x‖ • nv (y - Rc A) + P2 2 (‖y - Rc A‖ + ‖x - Rc A‖) ‖y - x‖ • nv (y - x)))
  have ie : (‖x-y‖^2+a^2)*ir a ‖x-y‖^2 = 1 := by rw [ir, inv_pow, Real.sq_sqrt (by positivity)]; /-> ⊢ (‖x - y‖ ^ 2 + a ^ 2) * (‖x - y‖ ^ 2 + a ^ 2)⁻¹ = 1 -/ field_simp
  have f := FF_le F (θ := ‖x-y‖^2*ir a ‖x-y‖^2) (norm_pos_iff.2 (hx A)) (norm_pos_iff.2 (hy A)) up h
    ((abs_norm_sub_norm_le _ _).trans (by simp)) (by simpa only [dist_eq_norm] using dist_triangle_right x y (Rc A)) (by
      --> ⊢ Near (‖x - y‖ ^ 2 * ir a ‖x - y‖ ^ 2) (1 - thr (fl ‖x - y‖)) (thr (fl ‖x - y‖))
      refine .mk ?_ (by linarith only [ie, sq_nonneg (a*ir a ‖x-y‖)])
      --> ⊢ 1 - thr (fl ‖x - y‖) - thr (fl ‖x - y‖) ≤ ‖x - y‖ ^ 2 * ir a ‖x - y‖ ^ 2
      unfold thr; split_ifs with h
      --> h : fl ‖x - y‖ = 0  ⊢ 1 - 0.5 - 0.5 ≤ ‖x - y‖ ^ 2 * ir a ‖x - y‖ ^ 2
      · linarith only [sq_nonneg (‖x-y‖*ir a ‖x-y‖)]
      --> h : ¬fl ‖x - y‖ = 0  ⊢ 1 - 1e-6 - 1e-6 ≤ ‖x - y‖ ^ 2 * ir a ‖x - y‖ ^ 2
      · have := b1 h
        --> this : ir a ‖x - y‖ ≤ 2048
        have : a^2*ir a ‖x-y‖^2 ≤ 1e-8^2*2048^2 := by gcongr
        linarith only [this, ie]) hP
  --> f : FF (Vn x + Vn y - KK x y + Uel) (‖x - y‖ ^ 2 * ir a ‖x - y‖ ^ 2) ‖x - Rc A‖ ‖y - Rc A‖ ‖x - y‖ ≤ Sl (fl ‖x - y‖)
  have sl : Sl (fl ‖x-y‖) ≤ Lam*SS ‖x-y‖*‖x-y‖ := by
    rw [Sl, SS, mul_assoc, sub_mul, one_div_mul_cancel up.ne', mul_comm (Kf _ _)]
    --> ⊢ Lam * (1 - (↑(fl ‖x - y‖) + 1) / 2048 * Kf 0 (↑(fl ‖x - y‖) / 2048)) ≤ Lam * (1 - ‖x - y‖ * Kf 0 ‖x - y‖)
    refine mul_le_mul_of_nonneg_left (sub_le_sub_left ?_ _) F.1
    --> ⊢ ‖x - y‖ * Kf 0 ‖x - y‖ ≤ (↑(fl ‖x - y‖) + 1) / 2048 * Kf 0 (↑(fl ‖x - y‖) / 2048)
    unfold Kf
    --> ⊢ ‖x - y‖ * ∑ m ∈ range 6, kw 0 m * Real.exp (-kb m * ‖x - y‖ ^ 2) ≤ (↑(fl ‖x - y‖) + 1) / 2048 * ∑ m ∈ range 6, kw 0 m * Real.exp (-kb m * (↑(fl ‖x - y‖) / 2048) ^ 2)
    exact mul_le_mul (by linarith only [bu.2]) (gs_anti (kpos L (by norm_num)) (by positivity) (by linarith only [bu.1])) (gs_nn (kpos L (by norm_num))) (by positivity)
  have f2 := mul_le_mul (f.trans sl) il i0 (by positivity)
  --> f2 : FF (Vn x + Vn y - KK x y + Uel) (‖x - y‖ ^ 2 * ir a ‖x - y‖ ^ 2) ‖x - Rc A‖ ‖y - Rc A‖ ‖x - y‖ * ir a ‖x - y‖ ≤ Lam * SS ‖x - y‖ * ‖x - y‖ * ‖x - y‖⁻¹
  rw [mul_inv_cancel_right₀ up.ne'] at f2
  --> f2 : … ≤ Lam * SS ‖x - y‖
  simp only [IA, IU, norm_sub_rev y x, FF, w0, w1, w2] at f2 s1 s2 ⊢
  --> s1 : 0 ≤ om 1 3 ‖x - y‖ * ir a ‖x - y‖ * …
  --> s2 : 0 ≤ om 1 3 ‖x - y‖ * ir a ‖x - y‖ * (‖k‖ ^ 2 + YY ‖y - Rc A‖ ‖x - Rc A‖ ‖x - y‖ * p ^ 2 + 2 * p * inner ℝ k (Y1 ‖y - Rc A‖ ‖x - Rc A‖ ‖x - y‖ • nv (y - Rc A) + P2 2 (‖y - Rc A‖ + ‖x - Rc A‖) ‖x - y‖ • nv (y - x)))
  --> ⊢ (long)
  generalize ‖x-y‖ = u at *
  --> u : ℝ;  up : 0 < u;  S0 : 0 ≤ Lam * SS u;  i0 : 0 ≤ ir a u;  il : ir a u ≤ u⁻¹
  --> big : 1 ≤ 2048 * u → ir a u ≤ 2048;  o0 : 0 ≤ om 1 3 u
  --> bu : ↑(fl u) ≤ 2048 * u ∧ 2048 * u ≤ ↑(fl u) + 1;  b1 : fl u ≠ 0 → ir a u ≤ 2048
  --> sp : 4 * Real.pi * spike a u ≤ om 1 3 u * (3 * a ^ 2 * ir a u ^ 5) + 3 * a ^ 2 * 2048 ^ 5
  --> h : u < 1 / 2
  --> s1 : 0 ≤ om 1 3 u * ir a u * (‖g‖ ^ 2 + YY ‖x - Rc A‖ ‖y - Rc A‖ u * p ^ 2 + 2 * p * inner ℝ g (Y1 ‖x - Rc A‖ ‖y - Rc A‖ u • nv (x - Rc A) + P2 2 (‖x - Rc A‖ + ‖y - Rc A‖) u • nv (x - y)))
  --> ie : (u ^ 2 + a ^ 2) * ir a u ^ 2 = 1
  --> f : FF (Vn x + Vn y - KK x y + Uel) (u ^ 2 * ir a u ^ 2) ‖x - Rc A‖ ‖y - Rc A‖ u ≤ Sl (fl u)
  --> sl : Sl (fl u) ≤ Lam * SS u * u
  --> f2 : (om 6 1 u + 2 * om (-3) 2 u * (1 - u ^ 2 * ir a u ^ 2) / u + om 1 3 u * (2 * (Vn x + Vn y - KK x y + Uel) - 2 / u + YY ‖x - Rc A‖ ‖y - Rc A‖ u + YY ‖y - Rc A‖ ‖x - Rc A‖ u - Dv ‖x - Rc A‖ ‖y - Rc A‖ u - Dv ‖y - Rc A‖ ‖x - Rc A‖ u) + (om 1 3 u * (u ^ 2 * ir a u ^ 2) / u - om (-3) 2 u) * (G1 ‖x - Rc A‖ ‖y - Rc A‖ u + G1 ‖y - Rc A‖ ‖x - Rc A‖ u)) * ir a u ≤ Lam * SS u
  --> s2 : 0 ≤ om 1 3 u * ir a u * (‖k‖ ^ 2 + YY ‖y - Rc A‖ ‖x - Rc A‖ u * p ^ 2 + 2 * p * inner ℝ k (Y1 ‖y - Rc A‖ ‖x - Rc A‖ u • nv (y - Rc A) + P2 2 (‖y - Rc A‖ + ‖x - Rc A‖) u • nv (y - x)))
  --> ⊢ (long)
  linear_combination (norm := (apply le_of_eq; clear * - up; field_simp; ring)) s1 + s2 + (f2+sp)*p^2 + 3*om 1 3 u*ir a u^3*p^2*ie
end W
end
end

-- Module Up
def Up.Facts : Prop :=
  (∀ «p» : ℕ, «p» < (57 : ℕ) → ((0 : ℝ) < (Numerics.«ha» «p»))) ∧
  (∀ «s» : ℕ, «s» < (2 : ℕ) → (∀ «i» : ℕ, «i» < (4 : ℕ) → ((0 : ℝ) < (Numerics.«hW» «s» «i» «i»)))) ∧
  (((∑ «p» ∈ Finset.range (57 : ℕ), (∑ «q» ∈ Finset.range (57 : ℕ), (((Numerics.«hD» (0 : ℕ) «p» «q») + (Numerics.«hD» (1 : ℕ) «p» «q»)) * (Numerics.«hH» «p» «q»)))) + ((∑ «p» ∈ Finset.range (57 : ℕ), (∑ «q» ∈ Finset.range (57 : ℕ), (∑ «r» ∈ Finset.range (57 : ℕ), (∑ «s» ∈ Finset.range (57 : ℕ), ((((((Numerics.«hD» (0 : ℕ) «p» «q») + (Numerics.«hD» (1 : ℕ) «p» «q»)) * ((Numerics.«hD» (0 : ℕ) «r» «s») + (Numerics.«hD» (1 : ℕ) «r» «s»))) - ((Numerics.«hD» (0 : ℕ) «p» «s») * (Numerics.«hD» (0 : ℕ) «q» «r»))) - ((Numerics.«hD» (1 : ℕ) «p» «s») * (Numerics.«hD» (1 : ℕ) «q» «r»))) * (Numerics.«hG» «p» «q» «r» «s»)))))) / (2 : ℝ))) < Numerics.«Uel») ∧
  True
section
noncomputable section
open QM Numerics Finset Filter Topology
namespace W
def hbas (p : ℕ) : Space → ℝ := gto (ha p) (pt (hx p)) 0
lemma hsum0 (p q F) : hermiteSum (ha p) (pt (hx p)) 0 (ha q) (pt (hx q)) 0 F = hK p q * F ![0,0,0] := by
  simp [hermiteSum, hK, prod_range_succ, pt, mul_assoc]
lemma upper (F : Up.Facts) : (molecule 7 4 nuclei).groundEnergy < Uel + nuclearRepulsion nuclei := by
  have t p (h : p < 57) : Trial (hbas p) := trial_gto (F.1 p h)
  have pp {p q} (a : p < 57) (b : q < 57) := add_pos (F.1 p a) (F.1 q b)
  --> pp : ∀ {p q : ℕ}, p < 57 → q < 57 → 0 < ha p + ha q
  have o s (hs : s < 2) n (hn : n ≤ 4) : Orbitals n (combine 57 hbas (hU s)) :=
    orbitals_of_gramSchmidt t hS (hc s) (hW s) (fun p a q b => by unfold hbas; rw [sov_eq (pp a b), pt_sq]; /-> s : ℕ;  hs : s < 2;  n : ℕ;  hn : n ≤ 4;  p : ℕ;  a : p < 57;  q : ℕ;  b : q < 57  ⊢ sov (ha p) (ha q) (∑ k ∈ range 3, (hx p k - hx q k) ^ 2) = hS p q -/ rfl)
      (fun j _ i _ => by rw [hW]) (fun i p => by rw [hU]) (fun i hi => F.2.1 s hs i (by omega))
  have a := o 0 (by norm_num) 4 le_rfl
  --> a : Orbitals 4 (combine 57 hbas (hU 0))
  have b := o 1 (by norm_num) 3 (by norm_num)
  --> b : Orbitals 3 (combine 57 hbas (hU 1))
  obtain ⟨s1, s2, s3⟩ := occupy_spec (N := 7) a b rfl
  --> s1 : Trial (occupy 7 4 (combine 57 hbas (hU 0)) (combine 57 hbas (hU 1)))
  --> s2 : Pauli 4 (occupy 7 4 (combine 57 hbas (hU 0)) (combine 57 hbas (hU 1)))
  --> s3 : ∫ (x : Config 7), occupy 7 4 (combine 57 hbas (hU 0)) (combine 57 hbas (hU 1)) x ^ 2 = 1
  apply (regular_molecule 7 4 nuclei).groundEnergy_lt ((smoothable_pauli 4).admits s1 s2)
  --> ⊢ (molecule 7 4 nuclei).energy (occupy 7 4 (combine 57 hbas (hU 0)) (combine 57 hbas (hU 1))) < (Uel + nuclearRepulsion nuclei) * ∫ (x : Config 7), occupy 7 4 (combine 57 hbas (hU 0)) (combine 57 hbas (hU 1)) x ^ 2
  rw [s3, ← form_self, (elements_molecule 7 4 nuclei).density t (P := hD 0) (Q := hD 1) a b rfl (fun _ _ => rfl) (fun _ _ => rfl),
    mul_one, add_assoc, add_comm Uel, add_lt_add_iff_left]
  --> ⊢ ∑ p ∈ range 57, ∑ q ∈ range 57, (hD 0 p q + hD 1 p q) * form₁ (fun y => -(List.map (fun n => n.1 / ‖y - n.2‖) nuclei).sum) (hbas p) (hbas q) + (∑ p ∈ range 57, ∑ q ∈ range 57, ∑ r ∈ range 57, ∑ s ∈ range 57, ((hD 0 p q + hD 1 p q) * (hD 0 r s + hD 1 r s) - hD 0 p s * hD 0 q r - hD 1 p s * hD 1 q r) * ∫ (y : Space) (z : Space), (hbas p * hbas q) y * (hbas r * hbas s) z / ‖y - z‖) / 2 < Uel
  refine lt_of_eq_of_lt (congrArg₂ _ ?_ (congrArg (· / (2:ℝ)) ?_)) F.2.2.1
  --> ⊢ … = ∑ p ∈ range 57, ∑ q ∈ range 57, (hD 0 p q + hD 1 p q) * hH p q
  · refine sum_congr rfl fun p hp => sum_congr rfl fun q hq => congrArg _ ?_
    --> p : ℕ;  hp : p ∈ range 57;  q : ℕ;  hq : q ∈ range 57
    --> ⊢ form₁ (fun y => -(List.map (fun n => n.1 / ‖y - n.2‖) nuclei).sum) (hbas p) (hbas q) = hH p q
    rw [mem_range] at hp hq
    --> hp : p < 57;  hq : q < 57
    have := t p hp; have := t q hq
    --> this✝ : Trial (hbas p);  this : Trial (hbas q)
    simp only [Vn_eq]
    --> ⊢ form₁ (fun y => -Vn y) (hbas p) (hbas q) = hH p q
    rw [form₁_eq (by fun_prop) (t p hp) (t q hq), hH]
    refine congrArg₂ _ ?_ ?_
    --> ⊢ ∑ k, (∫ (x : Space), pd (unit k) (hbas p) x * pd (unit k) (hbas q) x) / 2 = ∑ k ∈ range 3, (∏ j ∈ range 3, if j = k then qm_slopes (ha p) (hx p j) 0 (ha q) (hx q j) 0 else qm_overlap (ha p) (hx p j) 0 (ha q) (hx q j) 0) / 2
    · simp only [hbas, gto_slopes (pp hp hq), Finset.sum_range, Finset.prod_range, Fin.val_inj]; /-> ⊢ ∑ x, (∏ x_1, if x_1 = x then qm_slopes (ha p) ((pt (hx p)).ofLp x_1) (0 x_1) (ha q) ((pt (hx q)).ofLp x_1) (0 x_1) else qm_overlap (ha p) ((pt (hx p)).ofLp x_1) (0 x_1) (ha q) ((pt (hx q)).ofLp x_1) (0 x_1)) / 2 = ∑ x, (∏ x_1, if x_1 = x then qm_slopes (ha p) (hx p ↑x_1) 0 (ha q) (hx q ↑x_1) 0 else qm_overlap (ha p) (hx p ↑x_1) 0 (ha q) (hx q ↑x_1) 0) / 2 -/ rfl
    --> ⊢ ∫ (x : Space), -Vn x * (hbas p x * hbas q x) = ∑ A ∈ range 4, -nuZ A * (2 * Real.pi / (ha p + ha q) * (hK p q * qm_hermite_coulomb (ha p + ha q) 0 0 0 (hQ p q 0 - cX A 0) (hQ p q 1 - cX A 1) (hQ p q 2 - cX A 2)))
    have e x (z : ℝ) : -Vn x * z = ∑ A ∈ range 4, -nuZ A * (1/‖x-Rc A‖*z) := by
      rw [Vn, ← sum_neg_distrib, sum_mul]; /-> ⊢ ∑ i ∈ range 4, -(nuZ i / ‖x - Rc i‖) * z = ∑ A ∈ range 4, -nuZ A * (1 / ‖x - Rc A‖ * z) -/ exact sum_congr rfl fun _ _ => by ring
    simp only [e]; rw [integral_finsetSum _ fun _ _ => by fun_prop]
    --> ⊢ ∑ i ∈ range 4, ∫ (a : Space), -nuZ i * (1 / ‖a - Rc i‖ * (hbas p a * hbas q a)) = …
    simp only [integral_const_mul, hbas, gto_coulomb (pp hp hq), hsum0, hermiteCoulomb_eq]; /-> ⊢ ∑ i ∈ range 4, -nuZ i * (2 * Real.pi / (ha p + ha q) * (hK p q * qm_hermite_coulomb (ha p + ha q) (![0, 0, 0] 0) (![0, 0, 0] 1) (![0, 0, 0] 2) ((productCentre (ha p) (pt (hx p)) (ha q) (pt (hx q)) - Rc i).ofLp 0) ((productCentre (ha p) (pt (hx p)) (ha q) (pt (hx q)) - Rc i).ofLp 1) ((productCentre (ha p) (pt (hx p)) (ha q) (pt (hx q)) - Rc i).ofLp 2))) = … -/ rfl
  --> ⊢ ∑ p ∈ range 57, … = ∑ p ∈ range 57, ∑ q ∈ range 57, ∑ r ∈ range 57, ∑ s ∈ range 57, ((hD 0 p q + hD 1 p q) * (hD 0 r s + hD 1 r s) - hD 0 p s * hD 0 q r - hD 1 p s * hD 1 q r) * hG p q r s
  · refine sum_congr rfl fun p hp => sum_congr rfl fun q hq => sum_congr rfl fun r hr => sum_congr rfl fun s hs => congrArg _ ?_
    --> p : ℕ;  hp : p ∈ range 57;  q : ℕ;  hq : q ∈ range 57;  r : ℕ;  hr : r ∈ range 57;  s : ℕ
    --> hs : s ∈ range 57
    --> ⊢ ∫ (y : Space) (z : Space), (hbas p * hbas q) y * (hbas r * hbas s) z / ‖y - z‖ = hG p q r s
    rw [mem_range] at hp hq hr hs
    --> hp : p < 57;  hq : q < 57;  hr : r < 57;  hs : s < 57
    simp only [Pi.mul_apply, hbas, gto_repulsion (pp hp hq) (pp hr hs), hsum0, hermiteCoulomb_eq]
    rw [show ((-1:ℝ)^(![0,0,0] 0 + ![0,0,0] 1 + ![0,0,0] 2 : ℕ)) = 1 by simp, one_mul]; rfl
end W
end
end

-- Module Fin
section
noncomputable section
open QM Numerics Finset Filter Topology
namespace W
attribute [local irreducible] P2 PL kn Lb Kf
variable {a : ℝ} {i j : Fin 7} {ψ : Config 7 → ℝ}
def e5 (i : Fin 7) (k : Fin 6) (b : Fin 5) := i.succAbove (k.succAbove b)
lemma e5_inj (i k) : Function.Injective (e5 i k) := Fin.succAbove_right_injective.comp Fin.succAbove_right_injective
lemma e5_up : ∀ i k, ∃ up ≤ 5, ∀ a b : Fin 5, (a.val < up ↔ b.val < up) → ((e5 i k a).val < 4 ↔ (e5 i k b).val < 4) := by decide +kernel
lemma e5_sum (i k) (f : Fin 7 → ℝ) : ∑ l, f l = f i + f (i.succAbove k) + ∑ b, f (e5 i k b) := by
  rw [Fin.sum_univ_succAbove f i, Fin.sum_univ_succAbove _ k, add_assoc]; /-> ⊢ f i + (f (i.succAbove k) + ∑ i_1, f (i.succAbove (k.succAbove i_1))) = f i + (f (i.succAbove k) + ∑ b, f (e5 i k b)) -/ rfl
lemma ps_eq {N} (g : ℝ → ℝ) (x : Config N) : pairSum g x = (∑ i, ∑ j, g ‖x i-x j‖ - N*g 0)/2 := by
  have e i j : g ‖x i-x j‖ = (if j < i then g ‖x i-x j‖ else 0) + (if i < j then g ‖x j-x i‖ else 0) + if i = j then g 0 else 0 := by
    rcases lt_trichotomy i j with h | h | h
    --> h : i < j
    · simp [h, h.ne, h.not_gt, norm_sub_rev]
    --> h : i = j
    · simp [h]
    --> h : j < i
    · simp [h, h.ne', h.not_gt]
  rw [sum_congr rfl fun i _ => sum_congr rfl fun j _ => e i j]
  --> ⊢ pairSum g x = (∑ i, ∑ j, (((if j < i then g ‖x i - x j‖ else 0) + if i < j then g ‖x j - x i‖ else 0) + if i = j then g 0 else 0) - ↑N * g 0) / 2
  simp only [sum_add_distrib]; rw [sum_comm (f := fun i j => if i < j then _ else _)]
  --> ⊢ pairSum g x = ((((∑ x_1, ∑ x_2, if x_2 < x_1 then g ‖x x_1 - x x_2‖ else 0) + ∑ y, ∑ x_1, if x_1 < y then g ‖x y - x x_1‖ else 0) + ∑ x, ∑ x_1, if x = x_1 then g 0 else 0) - ↑N * g 0) / 2
  simp [pairSum, ← sum_filter, filter_gt_eq_Iio, filter_eq]
lemma coul_eq {N} (x : Config N) : coulomb nuclei x = pairSum (1/·) x - ∑ i, Vn (x i) := by
  simp only [coulomb, Vn_eq, sum_sub_distrib, pairSum]
lemma cni_lt (i) : cni i < 9 := by unfold cni; /-> ⊢ (if i < 3840 then cn i % 9 else 1) < 9 -/ split_ifs <;> omega
def KP (i j : Fin 7) (x : Config 7) := KK (x i) (x j)
@[fun_prop] lemma KP_s (i j) : Slow (KP i j) :=
  .of_bounded ((measurable_from_nat (f := fun n => Lb (cni n) 5)).comp (Measurable.nat_floor (f := fun x : Config 7 => 2048*sA 0 (x i) (x j)) (by unfold sA; /-> ⊢ Measurable fun x => 2048 * (‖x i - Rc 0‖ + ‖x j - Rc 0‖) -/ fun_prop)))
    (∑ c ∈ range 9, |Lb c 5|) fun x => single_le_sum (f := fun c => |Lb c 5|) (fun _ _ => abs_nonneg _) (mem_range.2 (cni_lt _))
def RR (i j : Fin 7) (ψ : Config 7 → ℝ) (x : Config 7) := (∑ l, gradSqOf l ψ x - gradSqOf i ψ x - gradSqOf j ψ x)/2 +
  (coulomb nuclei x + Vn (x i) + Vn (x j) - 1/‖x i-x j‖ - KP i j x)*ψ x^2
lemma RR_i {w : Config 7 → ℝ} (hw : Tempered w) (hψ : Test ψ) (i j) : Integrable fun x => w x*RR i j ψ x := by unfold RR Vn; /-> ⊢ Integrable (fun x => w x * ((∑ l, gradSqOf l ψ x - gradSqOf i ψ x - gradSqOf j ψ x) / 2 + (coulomb nuclei x + ∑ A ∈ range 4, nuZ A / ‖x i - Rc A‖ + ∑ A ∈ range 4, nuZ A / ‖x j - Rc A‖ - 1 / ‖x i - x j‖ - KP i j x) * ψ x ^ 2)) volume -/ fun_prop
lemma Wf0 {c} (h : c < 2) (r) : Wf c r = 0 := by simp only [Wf, ww, if_pos h]; /-> ⊢ ∑ x ∈ range 10, 0 * Real.exp (-wb x * r ^ 2) = 0 -/ simp
abbrev MM := molecule 7 4 nuclei
def QI (E : ℝ) (f g : Config 7 → ℝ) (x : Config 7) := ∑ l, inner ℝ (gi l f x) (gi l g x)/2 + (MM.potential x-E)*(f x*g x)
lemma QI_int (E) {f g} (hf : Trial f) (hg : Trial g) : Integrable (QI E f g) ∧ ∫ x, QI E f g x = form MM f g - E*∫ x, f x*g x := by
  have hv : Weight MM.potential := (regular_molecule _ _ _).weight
  have e : QI E f g = fun x => (∑ i, ∑ k, pd (unitOf i k) f x*pd (unitOf i k) g x/(2*MM.mass i) + MM.potential x*(f x*g x)) - E*(f x*g x) := by
    ext x; simp [QI, inn, gr, sum_div, show ∀ i, MM.mass i = 1 from fun _ => rfl]; /-> x : Config 7  ⊢ ∑ x_1, ∑ i, pd (unitOf x_1 i) f x * pd (unitOf x_1 i) g x / 2 + (MM.potential x - E) * (f x * g x) = ∑ x_1, ∑ x_2, pd (unitOf x_1 x_2) f x * pd (unitOf x_1 x_2) g x / 2 + MM.potential x * (f x * g x) - E * (f x * g x) -/ ring
  rw [e]; /-> ⊢ Integrable (fun x => ∑ i, ∑ k, pd (unitOf i k) f x * pd (unitOf i k) g x / (2 * MM.mass i) + MM.potential x * (f x * g x) - E * (f x * g x)) volume ∧ ∫ (x : Config 7), (fun x => ∑ i, ∑ k, pd (unitOf i k) f x * pd (unitOf i k) g x / (2 * MM.mass i) + MM.potential x * (f x * g x) - E * (f x * g x)) x = … -/ exact ⟨by fun_prop, by rw [integral_sub (by fun_prop) (by fun_prop), integral_const_mul]; /-> ⊢ (∫ (a : Config 7), ∑ i, ∑ k, pd (unitOf i k) f a * pd (unitOf i k) g a / (2 * MM.mass i) + MM.potential a * (f a * g a)) - E * ∫ (a : Config 7), f a * g a = … -/ rfl⟩
lemma gi_mul {f g : Config 7 → ℝ} (hf : Tempered f) (hg : Trial g) : ∀ᵐ x, ∀ l, gi l (fun x => f x*g x) x = f x • gi l g x + g x • gi l f x := by
  filter_upwards [hf.ae_differentiableAt, hg.ae_differentiableAt] with x a b l
  --> x : Config 7;  a : DifferentiableAt ℝ f x;  b : DifferentiableAt ℝ g x;  l : Fin 7
  ext k; simp [gr, pd_mul a b]; /-> k : Fin 3  ⊢ pd (unitOf l k) f x * g x + f x * pd (unitOf l k) g x = f x * pd (unitOf l k) g x + g x * pd (unitOf l k) f x -/ ring
lemma gi_wp (ha : 0 < a) (h : i ≠ j) : ∀ᵐ x, ∀ l, gi l (wp a i j) x = w1 a ‖x i-x j‖ • ((if l = i then nv (x i-x j) else 0) + if l = j then nv (x j-x i) else 0) := by
  filter_upwards [ae_ij h, ae_ij h.symm, (wp_t ha i j).ae_differentiableAt] with x n m d l
  --> x : Config 7;  n : x i - x j ≠ 0;  m : x j - x i ≠ 0;  d : DifferentiableAt ℝ (wp a i j) x;  l : Fin 7
  by_cases p : l = i
  --> p : l = i
  · rw [p, if_pos rfl, if_neg h, add_zero]; /-> ⊢ gi i (wp a i j) x = w1 a ‖x i - x j‖ • nv (x i - x j) -/ exact gi_u h (w0_d ha) n
  --> p : ¬l = i
  by_cases q : l = j
  --> q : l = j
  · rw [q, if_pos rfl, if_neg h.symm, zero_add, wp_comm, norm_sub_rev]; /-> ⊢ gi j (wp a j i) x = w1 a ‖x j - x i‖ • nv (x j - x i) -/ exact gi_u h.symm (w0_d ha) m
  --> q : ¬l = j
  rw [if_neg p, if_neg q, add_zero, smul_zero]; ext k
  --> k : Fin 3  ⊢ (gi l (wp a i j) x).ofLp k = WithLp.ofLp 0 k
  apply pd_of_line d
  --> ⊢ HasDerivAt (fun t => wp a i j (x + t • (Slice.one l).embed (unit k))) (WithLp.ofLp 0 k) 0
  simp only [wp, mv, Ne.symm p, Ne.symm q, if_false]; /-> ⊢ HasDerivAt (fun t => w0 a ‖x i - x j‖) (WithLp.ofLp 0 k) 0 -/ exact hasDerivAt_const _ _
def WW (a : ℝ) (x : Config 7) := ∑ i, ∑ j ∈ Iio i, wp a i j x
lemma WW_t (h : 0 < a) : Tempered (WW a) := by have := wp_t h; unfold WW; /-> this : ∀ (i j : Fin 7), Tempered (wp a i j)  ⊢ Tempered fun x => ∑ i, ∑ j < i, wp a i j x -/ fun_prop
lemma bdd {f : ℝ → ℝ} (c : Continuous f) (z : ∀ u, 1/2 ≤ u → f u = 0) : ∃ C, ∀ u, 0 ≤ u → |f u| ≤ C := by
  obtain ⟨C, h⟩ := (isCompact_Icc (a := (0:ℝ)) (b := 1/2)).exists_bound_of_continuousOn c.continuousOn
  --> C : ℝ;  h : ∀ x ∈ Set.Icc 0 (1 / 2), ‖f x‖ ≤ C
  refine ⟨max C 0, fun u hu => ?_⟩
  --> u : ℝ;  hu : 0 ≤ u  ⊢ |f u| ≤ max C 0
  rcases le_total u (1/2) with g | g
  --> g : u ≤ 1 / 2
  · exact le_max_of_le_left (h u ⟨hu, g⟩)
  --> g : 1 / 2 ≤ u
  · simp [z u g]
lemma gi_WW (ha : 0 < a) : ∀ᵐ x, ∀ l, gi l (WW a) x = ∑ i, ∑ j ∈ Iio i, gi l (wp a i j) x := by
  filter_upwards [ae_all_iff.2 fun i => ae_all_iff.2 fun j => (wp_t ha i j).ae_differentiableAt] with x d l
  --> x : Config 7;  d : ∀ (i i_1 : Fin 7), DifferentiableAt ℝ (wp a i i_1) x;  l : Fin 7
  ext k; unfold WW; simp only [gr]; /-> k : Fin 3  ⊢ pd ((Slice.one l).embed (unit k)) (fun x => ∑ i, ∑ j < i, wp a i j x) x = (∑ x_1, ∑ x_2 < x_1, WithLp.toLp 2 fun k => pd ((Slice.one l).embed (unit k)) (wp a x_1 x_2) x).ofLp k -/ simp (disch := fun_prop) [pd_sum]
lemma WW_b (ha : 0 < a) : ∃ C D : ℝ, ∀ᵐ x, |WW a x| ≤ C ∧ ∀ l, ‖gi l (WW a) x‖ ≤ D := by
  obtain ⟨C, hC⟩ := bdd (f := w0 a) (continuous_iff_continuousAt.2 fun u => (w0_d ha u).continuousAt) fun u h => by simp [w0, om_zero h]
  --> C : ℝ;  hC : ∀ (u : ℝ), 0 ≤ u → |w0 a u| ≤ C
  obtain ⟨D, hD⟩ := bdd (f := w1 a) (continuous_iff_continuousAt.2 fun u => (w1_d ha u).continuousAt) fun u h => by simp [w1, om_zero h]
  --> D : ℝ;  hD : ∀ (u : ℝ), 0 ≤ u → |w1 a u| ≤ D
  refine ⟨∑ i : Fin 7, ∑ j ∈ Iio i, C, ∑ i : Fin 7, ∑ j ∈ Iio i, D*(1+1), ?_⟩
  --> ⊢ ∀ᵐ (x : Config 7), |WW a x| ≤ ∑ i, ∑ j < i, C ∧ ∀ (l : Fin 7), ‖gi l (WW a) x‖ ≤ ∑ i, ∑ j < i, D * (1 + 1)
  filter_upwards [gi_WW ha, ae_all_iff.2 fun i => ae_all_iff.2 fun j => ae_all_iff.2 fun h : i ≠ j => gi_wp ha h] with x p q
  --> x : Config 7;  p : ∀ (l : Fin 7), gi l (WW a) x = ∑ i, ∑ j < i, gi l (wp a i j) x
  --> q : ∀ (i i_1 : Fin 7), i ≠ i_1 → ∀ (l : Fin 7), gi l (wp a i i_1) x = w1 a ‖x i - x i_1‖ • ((if l = i then nv (x i - x i_1) else 0) + if l = i_1 then nv (x i_1 - x i) else 0)
  refine ⟨norm_sum_le_of_le (E := ℝ) _ fun i _ => norm_sum_le_of_le _ fun j _ => hC _ (norm_nonneg _), fun l => ?_⟩
  --> l : Fin 7
  rw [p]; refine norm_sum_le_of_le _ fun i _ => norm_sum_le_of_le _ fun j h => ?_
  --> i : Fin 7;  x✝ : i ∈ univ;  j : Fin 7;  h : j ∈ Iio i  ⊢ ‖gi l (wp a i j) x‖ ≤ D * (1 + 1)
  rw [q i j (mem_Iio.1 h).ne', norm_smul]
  --> ⊢ ‖w1 a ‖x i - x j‖‖ * ‖(if l = i then nv (x i - x j) else 0) + if l = j then nv (x j - x i) else 0‖ ≤ D * (1 + 1)
  refine mul_le_mul (hD _ (norm_nonneg _)) (norm_add_le_of_le ?_ ?_) (norm_nonneg _) ((abs_nonneg _).trans (hD 0 le_rfl)) <;> split_ifs <;> simp [nv_le]
lemma MM_mild : Mild MM.potential := by simp only [molecule]; /-> ⊢ Mild fun x => coulomb nuclei x + nuclearRepulsion nuclei -/ fun_prop
lemma QW_b (ha : 0 < a) (E : ℝ) : ∃ B, ∀ ψ, MM.IsState ψ → MM.energy ψ < E+1 → ∫ x, QI E (fun x => WW a x*ψ x) (fun x => WW a x*ψ x) x ≤ B := by
  obtain ⟨C, D, h⟩ := WW_b ha
  --> C D : ℝ;  h : ∀ᵐ (x : Config 7), |WW a x| ≤ C ∧ ∀ (l : Fin 7), ‖gi l (WW a) x‖ ≤ D
  obtain ⟨K, hK⟩ := MM_mild.small (1/4) (by norm_num)
  --> K : ℝ
  --> hK : ∀ (ψ : Config 7 → ℝ), Test ψ → ∫ (x : Config 7), |MM.potential x| * ψ x ^ 2 ≤ (1 / 4 * ∑ i, ∫ (x : Config 7), gradSqOf i ψ x) + K * ∫ (x : Config 7), ψ x ^ 2
  have hv := MM_mild.weight
  --> hv : Weight MM.potential
  refine ⟨C^2*(5*(E+1+K)+K+|E|)+7*D^2, fun ψ s e => ?_⟩
  --> ψ : (Fin 7 → Space) → ℝ;  s : MM.IsState ψ;  e : MM.energy ψ < E + 1
  --> ⊢ … ≤ C ^ 2 * (5 * (E + 1 + K) + K + |E|) + 7 * D ^ 2
  have hψ : Test ψ := ⟨s.1, s.2.1⟩
  have tw := WW_t ha
  --> tw : Tempered (WW a)
  have tt : Trial fun x => WW a x*ψ x := by fun_prop
  have k := hK ψ hψ
  --> k : ∫ (x : Config 7), |MM.potential x| * ψ x ^ 2 ≤ (1 / 4 * ∑ i, ∫ (x : Config 7), gradSqOf i ψ x) + K * ∫ (x : Config 7), ψ x ^ 2
  rw [energy_eq hv hψ.trial] at e
  --> e : ∑ i, (∫ (x : Config 7), gradSqOf i ψ x) / (2 * MM.mass i) + ∫ (x : Fin 7 → Space), MM.potential x * ψ x ^ 2 < E + 1
  simp only [show ∀ i, MM.mass i = 1 from fun _ => rfl, ← sum_div] at e
  --> e : (∑ i, ∫ (x : Config 7), gradSqOf i ψ x) / (2 * 1) + ∫ (x : Fin 7 → Space), MM.potential x * ψ x ^ 2 < E + 1
  have l : ∫ x, -(|MM.potential x| * ψ x^2) ≤ ∫ x, MM.potential x*ψ x^2 :=
    integral_mono (by fun_prop) (by fun_prop) fun x => by nlinarith [neg_abs_le (MM.potential x), sq_nonneg (ψ x)]
  rw [integral_neg] at l
  --> l : -∫ (a : Fin 7 → Space), |MM.potential a| * ψ a ^ 2 ≤ ∫ (x : Fin 7 → Space), MM.potential x * ψ x ^ 2
  refine (integral_mono_ae (g := fun x => C^2*(∑ l, gradSqOf l ψ x + |MM.potential x| * ψ x^2 + |E| * ψ x^2) + 7*D^2*ψ x^2) (QI_int E tt tt).1 (by fun_prop) ?_).trans ?_
  --> ⊢ (QI E (fun x => WW a x * ψ x) fun x => WW a x * ψ x) ≤ᵐ[volume] fun x => C ^ 2 * (∑ l, gradSqOf l ψ x + |MM.potential x| * ψ x ^ 2 + |E| * ψ x ^ 2) + 7 * D ^ 2 * ψ x ^ 2
  · filter_upwards [h, gi_mul tw hψ.trial] with x ⟨c, d⟩ g
    --> x : Config 7;  c : |WW a x| ≤ C;  d : ∀ (l : Fin 7), ‖gi l (WW a) x‖ ≤ D
    --> g : ∀ (l : Fin 7), gi l (fun x => WW a x * ψ x) x = WW a x • gi l ψ x + ψ x • gi l (WW a) x
    --> ⊢ QI E (fun x => WW a x * ψ x) (fun x => WW a x * ψ x) x ≤ …
    have c2 := sq_le_sq' (abs_le.1 c).1 (abs_le.1 c).2
    --> c2 : WW a x ^ 2 ≤ C ^ 2
    have p : ∑ l, inner ℝ (gi l (fun x => WW a x*ψ x) x) (gi l (fun x => WW a x*ψ x) x)/2 ≤ ∑ l, (C^2*gradSqOf l ψ x + D^2*ψ x^2) := sum_le_sum fun l _ => by
      --> l : Fin 7;  x✝ : l ∈ univ
      --> ⊢ inner ℝ (gi l (fun x => WW a x * ψ x) x) (gi l (fun x => WW a x * ψ x) x) / 2 ≤ C ^ 2 * gradSqOf l ψ x + D ^ 2 * ψ x ^ 2
      have := sq_nonneg ‖WW a x • gi l ψ x - ψ x • gi l (WW a) x‖
      --> this : 0 ≤ ‖WW a x • gi l ψ x - ψ x • gi l (WW a) x‖ ^ 2
      rw [real_inner_self_eq_norm_sq, g, gi_sq]
      --> ⊢ ‖WW a x • gi l ψ x + ψ x • gi l (WW a) x‖ ^ 2 / 2 ≤ C ^ 2 * ‖gi l ψ x‖ ^ 2 + D ^ 2 * ψ x ^ 2
      simp only [norm_add_sq_real, norm_sub_sq_real, norm_smul, mul_pow, Real.norm_eq_abs, sq_abs] at this ⊢
      --> this : 0 ≤ WW a x ^ 2 * ‖gi l ψ x‖ ^ 2 - 2 * inner ℝ (WW a x • gi l ψ x) (ψ x • gi l (WW a) x) + ψ x ^ 2 * ‖gi l (WW a) x‖ ^ 2
      --> ⊢ (WW a x ^ 2 * ‖gi l ψ x‖ ^ 2 + 2 * inner ℝ (WW a x • gi l ψ x) (ψ x • gi l (WW a) x) + ψ x ^ 2 * ‖gi l (WW a) x‖ ^ 2) / 2 ≤ …
      linear_combination this/2 + c2*‖gi l ψ x‖^2 + (pow_le_pow_left₀ (norm_nonneg _) (d l) 2)*ψ x^2
    have q := mul_le_mul ((le_abs_self _).trans (abs_sub (MM.potential x) E)) c2 (sq_nonneg _) (by positivity)
    --> q : (MM.potential x - E) * WW a x ^ 2 ≤ (|MM.potential x| + |E|) * C ^ 2
    rw [sum_add_distrib, ← mul_sum, sum_const, card_univ, Fintype.card_fin, nsmul_eq_mul] at p
    --> p : … ≤ C ^ 2 * ∑ i, gradSqOf i ψ x + ↑7 * (D ^ 2 * ψ x ^ 2)
    rw [QI]; /-> ⊢ ∑ l, inner ℝ (gi l (fun x => WW a x * ψ x) x) (gi l (fun x => WW a x * ψ x) x) / 2 + (MM.potential x - E) * (WW a x * ψ x * (WW a x * ψ x)) ≤ … -/ linear_combination p + q*ψ x^2
  --> ⊢ ∫ (x : Config 7), C ^ 2 * (∑ l, gradSqOf l ψ x + |MM.potential x| * ψ x ^ 2 + |E| * ψ x ^ 2) + 7 * D ^ 2 * ψ x ^ 2 ≤ …
  simp (disch := fun_prop) only [integral_add, integral_finsetSum, integral_const_mul]
  --> ⊢ C ^ 2 * (((∑ i, ∫ (a : Config 7), gradSqOf i ψ a) + ∫ (a : Config 7), |MM.potential a| * ψ a ^ 2) + |E| * ∫ (a : Config 7), ψ a ^ 2) + 7 * D ^ 2 * ∫ (a : Config 7), ψ a ^ 2 ≤ …
  simp only [s.2.2.2, mul_one] at k e ⊢
  --> k : ∫ (x : Config 7), |MM.potential x| * ψ x ^ 2 ≤ (1 / 4 * ∑ i, ∫ (x : Config 7), gradSqOf i ψ x) + K
  --> e : (∑ i, ∫ (x : Config 7), gradSqOf i ψ x) / 2 + ∫ (x : Fin 7 → Space), MM.potential x * ψ x ^ 2 < E + 1
  --> ⊢ C ^ 2 * (… + |E|) + 7 * D ^ 2 ≤ …
  gcongr _*?_+_; /-> ⊢ … + |E| ≤ 5 * (E + 1 + K) + K + |E| -/ linarith
lemma stat (ha : 0 < a) {δ : ℝ} (hδ : 0 < δ) : ∀ᶠ ψ in nearGround MM, ∫ x, QI MM.groundEnergy (fun x => WW a x*ψ x) ψ x ≤ δ := by
  obtain ⟨B, hB⟩ := QW_b ha MM.groundEnergy
  --> B : ℝ
  --> hB : ∀ (ψ : (Fin 7 → Space) → ℝ), MM.IsState ψ → MM.energy ψ < MM.groundEnergy + 1 → ∫ (x : Config 7), QI MM.groundEnergy (fun x => WW a x * ψ x) (fun x => WW a x * ψ x) x ≤ B
  have R := regular_molecule 7 4 nuclei
  --> R : Regular (molecule 7 4 nuclei)
  have p : 0 < δ^2/(|B|+1) := by positivity
  filter_upwards [nearGround_state (lt_add_one MM.groundEnergy), nearGround_state (lt_add_of_pos_right MM.groundEnergy p)] with ψ ⟨s, e⟩ ⟨_, f⟩
  --> ψ : Config 7 → ℝ;  s : MM.IsState ψ;  e : MM.energy ψ < MM.groundEnergy + 1;  left✝ : MM.IsState ψ
  --> f : MM.energy ψ < MM.groundEnergy + δ ^ 2 / (|B| + 1)
  have hψ : Test ψ := ⟨s.1, s.2.1⟩
  have tw := WW_t ha
  --> tw : Tempered (WW a)
  have tt : Trial fun x => WW a x*ψ x := by fun_prop
  have pos f (h : Admits MM.Allowed f) : 0 ≤ form MM f f - MM.groundEnergy*∫ x, f x*f x := by
    simpa only [form_self, sub_nonneg, sq] using (R.le_groundEnergy_iff.1 le_rfl).admits R.weight h
  have ad : Admits MM.Allowed fun x => WW a x*ψ x := (smoothable_pauli 4).admits tt fun i j a1 a2 x => by
    --> i j : Fin 7;  a1 : i ≠ j;  a2 : ↑i < 4 ↔ ↑j < 4;  x : Fin 7 → Space
    --> ⊢ WW a (x ∘ ⇑(Equiv.swap i j)) * ψ (x ∘ ⇑(Equiv.swap i j)) = -(WW a x * ψ x)
    have : WW a (x ∘ Equiv.swap i j) = WW a x := by
      change pairSum (w0 a) _ = pairSum (w0 a) _
      --> ⊢ pairSum (w0 a) (x ∘ ⇑(Equiv.swap i j)) = pairSum (w0 a) x
      rw [ps_eq, ps_eq]; congr 2
      --> ⊢ ∑ i_1, ∑ j_1, w0 a ‖(x ∘ ⇑(Equiv.swap i j)) i_1 - (x ∘ ⇑(Equiv.swap i j)) j_1‖ = ∑ i, ∑ j, w0 a ‖x i - x j‖
      exact Fintype.sum_equiv (Equiv.swap i j) _ _ fun _ => Fintype.sum_equiv (Equiv.swap i j) _ _ fun _ => rfl
    simp only [this, s.2.2.1 i j a1 a2 x, mul_neg]
  have cs := (R.isL2Form.shift MM.groundEnergy).sq_le pos ad (hψ.admits s.2.2.1)
  --> cs : (form (molecule 7 4 nuclei) (fun x => WW a x * ψ x) ψ - MM.groundEnergy * ∫ (x : Config 7), WW a x * ψ x * ψ x) ^ 2 ≤ ((form (molecule 7 4 nuclei) (fun x => WW a x * ψ x) fun x => WW a x * ψ x) - MM.groundEnergy * ∫ (x : Config 7), WW a x * ψ x * (WW a x * ψ x)) * (form (molecule 7 4 nuclei) ψ ψ - MM.groundEnergy * ∫ (x : Config 7), ψ x * ψ x)
  have b := hB ψ s e
  --> b : ∫ (x : Config 7), QI MM.groundEnergy (fun x => WW a x * ψ x) (fun x => WW a x * ψ x) x ≤ B
  rw [(QI_int _ tt tt).2] at b; rw [(QI_int _ tt hψ.trial).2]
  --> b : (form MM (fun x => WW a x * ψ x) fun x => WW a x * ψ x) - MM.groundEnergy * ∫ (x : Config 7), WW a x * ψ x * (WW a x * ψ x) ≤ B
  --> ⊢ form MM (fun x => WW a x * ψ x) ψ - MM.groundEnergy * ∫ (x : Config 7), WW a x * ψ x * ψ x ≤ δ
  refine le_of_sq_le_sq (cs.trans ((mul_le_mul (b.trans (by linarith [le_abs_self B])) ?_ (pos _ (hψ.admits s.2.2.1)) (by positivity)).trans (mul_div_cancel₀ (δ^2) (by positivity : |B|+1 ≠ 0)).le)) hδ.le
  --> ⊢ form MM ψ ψ - MM.groundEnergy * ∫ (x : Config 7), ψ x * ψ x ≤ δ ^ 2 / (|B| + 1)
  simp only [form_self, ← sq, s.2.2.2]; /-> ⊢ MM.energy ψ - MM.groundEnergy * 1 ≤ δ ^ 2 / (|B| + 1) -/ linarith
lemma spike_t (ha : 0 < a) (i j : Fin 7) : Tempered fun x : Config 7 => spike a ‖x i-x j‖ := by
  have e u : spike a u = 3*a^2/(4*Real.pi)*ir a u^5 := by unfold spike ir; /-> ⊢ 3 * a ^ 2 / (4 * Real.pi * √(u ^ 2 + a ^ 2) ^ 5) = 3 * a ^ 2 / (4 * Real.pi) * (√(u ^ 2 + a ^ 2))⁻¹ ^ 5 -/ ring
  simp only [e]; /-> ⊢ Tempered fun x => 3 * a ^ 2 / (4 * Real.pi) * ir a ‖x i - x j‖ ^ 5 -/ exact (Tempered.const _).mul ((ir_t ha (by fun_prop)).pow 5)
lemma SS_w (L : Low.Facts) (i j : Fin 7) : Weight fun x : Config 7 => SS ‖x i-x j‖ := by
  unfold SS Kf; /-> ⊢ Weight fun x => 1 / ‖x i - x j‖ - ∑ m ∈ range 6, kw 0 m * Real.exp (-kb m * ‖x i - x j‖ ^ 2) -/ exact Weight.sub (by fun_prop) (gs_slow (kpos L (by norm_num)) (by fun_prop)).weight
lemma wint {V : Config 7 → ℝ} (h : Weight V) (hψ : Test ψ) : Integrable fun x => V x*ψ x^2 := by fun_prop
variable (F : PN.Facts) (L : Low.Facts) (H : Cnt.Facts) (G : Leh.Facts)
include F L H G
lemma rest (ha : 0 < a) (h : i ≠ j) (hψ : Test ψ) (hP : Pauli 4 ψ) : 0 ≤ ∫ x, wp a i j x*RR i j ψ x := by
  obtain ⟨k, hk⟩ := Fin.exists_succAbove_eq h.symm
  --> k : Fin 6;  hk : i.succAbove k = j
  obtain ⟨up, hup, hu⟩ := e5_up i k
  --> up : ℕ;  hup : up ≤ 5
  --> hu : ∀ (a b : Fin 5), (↑a < up ↔ ↑b < up) → (↑(e5 i k a) < 4 ↔ ↑(e5 i k b) < 4)
  have he := e5_inj i k
  --> he : Function.Injective (e5 i k)
  have := (Slice.several _ he).integral_le (G := fun _ => 0) (by simp) (RR_i (wp_t ha i j) hψ i j) ?_
  --> this : ∫ (x : Config (6 + 1)), 0 ≤ ∫ (x : Config (6 + 1)), wp a i j x * RR i j ψ x
  · simpa using this
  --> ⊢ ∀ (x : Config (6 + 1)), ∫ (y : Config 5), 0 ≤ ∫ (y : Config 5), wp a i j ((Slice.several (e5 i k) he).put x y) * RR i j ψ ((Slice.several (e5 i k) he).put x y)
  intro x
  --> x : Config (6 + 1)
  have pi y := Slice.several_put_other he x y (j := i) fun a => (Fin.succAbove_ne _ _).symm
  --> pi : ∀ (y : Config 5), (Slice.several (e5 i k) he).put x y i = x i
  have pj y := Slice.several_put_other he x y (j := j) fun a => hk ▸ Fin.succAbove_right_injective.ne (Fin.succAbove_ne _ _).symm
  --> pj : ∀ (y : Config 5), (Slice.several (e5 i k) he).put x y j = x j
  simp only [wp, pi, pj, integral_const_mul, integral_zero]
  --> ⊢ 0 ≤ w0 a ‖x i - x j‖ * ∫ (a : Config 5), RR i j ψ ((Slice.several (e5 i k) he).put x a)
  refine mul_nonneg (mul_nonneg (om_nn F (norm_nonneg _)) (ir_nn _ _)) ?_
  --> ⊢ 0 ≤ ∫ (a : Config 5), RR i j ψ ((Slice.several (e5 i k) he).put x a)
  have m := many L H G (cni_lt (fl (sA 0 (x i) (x j)))) hup ((Slice.several _ he).test hψ x) (Slice.several_pauli he hP x hu)
    (V := fun y => coulomb nuclei y + ∑ b, (1/‖y b-x i‖+1/‖y b-x j‖) - KK (x i) (x j)) (by fun_prop) ?_
  --> m : 0 ≤ ∫ (x_1 : Config 5), ∑ i_1, gradSqOf i_1 (fun y => ψ ((Slice.several (e5 i k) he).put x y)) x_1 / 2 + (coulomb nuclei x_1 + ∑ b, (1 / ‖x_1 b - x i‖ + 1 / ‖x_1 b - x j‖) - KK (x i) (x j)) * ψ ((Slice.several (e5 i k) he).put x x_1) ^ 2
  · refine m.trans (le_of_eq (integral_congr_ae (.of_forall fun y => ?_)))
    --> y : Config 5
    --> ⊢ (fun x_1 => ∑ i_1, gradSqOf i_1 (fun y => ψ ((Slice.several (e5 i k) he).put x y)) x_1 / 2 + (coulomb nuclei x_1 + ∑ b, (1 / ‖x_1 b - x i‖ + 1 / ‖x_1 b - x j‖) - KK (x i) (x j)) * ψ ((Slice.several (e5 i k) he).put x x_1) ^ 2) y = (fun a => …) y
    have g b : gradSqOf b (fun y => ψ ((Slice.several _ he).put x y)) y = gradSqOf (e5 i k b) ψ ((Slice.several _ he).put x y) := by
      simp only [gradSqOf, Slice.pd_put _ (hψ.smooth.differentiable (by simp)), Slice.several_embed]
    --> g : ∀ (b : Fin 5), gradSqOf b (fun y => ψ ((Slice.several (e5 i k) he).put x y)) y = gradSqOf (e5 i k b) ψ ((Slice.several (e5 i k) he).put x y)
    simp only [RR, g, KP, coul_eq, ps_eq, e5_sum i k, hk, pi, pj, Slice.several_put, sum_add_distrib, ← sum_div _ _ (2:ℝ), sub_self, norm_zero, div_zero,
      norm_sub_rev (x i) (y _), norm_sub_rev (x j) _]
    ring
  --> ⊢ ∀ᵐ (x_1 : Fin 5 → Space), ∑ i_1, (Wf (cni (fl (sA 0 (x i) (x j)))) ‖x_1 i_1 - Rc 0‖ - Vn (x_1 i_1)) + pairSum (Kf (cni (fl (sA 0 (x i) (x j))))) x_1 - Lb (cni (fl (sA 0 (x i) (x j)))) 5 ≤ coulomb nuclei x_1 + ∑ b, (1 / ‖x_1 b - x i‖ + 1 / ‖x_1 b - x j‖) - KK (x i) (x j)
  filter_upwards [ae_distinct, ae_all_iff.2 fun b => ae_particle (N := 5) (volume.ae_ne (x i)) b, ae_all_iff.2 fun b => ae_particle (N := 5) (volume.ae_ne (x j)) b] with y d n1 n2
  --> y : Fin 5 → Space;  d : ∀ (i j : Fin 5), i ≠ j → y i ≠ y j;  n1 : ∀ (i_1 : Fin 5), y i_1 ≠ x i
  --> n2 : ∀ (i : Fin 5), y i ≠ x j
  --> ⊢ ∑ i_1, (Wf (cni (fl (sA 0 (x i) (x j)))) ‖y i_1 - Rc 0‖ - Vn (y i_1)) + pairSum (Kf (cni (fl (sA 0 (x i) (x j))))) y - Lb (cni (fl (sA 0 (x i) (x j)))) 5 ≤ coulomb nuclei y + ∑ b, (1 / ‖y b - x i‖ + 1 / ‖y b - x j‖) - KK (x i) (x j)
  have s0 : 0 ≤ sA 0 (x i) (x j) := by unfold sA; /-> ⊢ 0 ≤ ‖x i - Rc 0‖ + ‖x j - Rc 0‖ -/ positivity
  have bs := flb s0
  --> bs : ↑(fl (sA 0 (x i) (x j))) ≤ 2048 * sA 0 (x i) (x j) ∧ 2048 * sA 0 (x i) (x j) ≤ ↑(fl (sA 0 (x i) (x j))) + 1
  rw [KK]; generalize fl (sA 0 (x i) (x j)) = n at *
  --> n : ℕ;  bs : ↑n ≤ 2048 * sA 0 (x i) (x j) ∧ 2048 * sA 0 (x i) (x j) ≤ ↑n + 1
  --> ⊢ ∑ i, (Wf (cni n) ‖y i - Rc 0‖ - Vn (y i)) + pairSum (Kf (cni n)) y - Lb (cni n) 5 ≤ … - Lb (cni n) 5
  have p : pairSum (Kf (cni n)) y ≤ pairSum (1/·) y := sum_le_sum fun a _ => sum_le_sum fun b h => Kf_le L (cni_lt _) (norm_sub_pos_iff.2 (d a b (mem_Iio.1 h).ne'))
  have q : ∑ b, Wf (cni n) ‖y b-Rc 0‖ ≤ ∑ b, (1/‖y b-x i‖+1/‖y b-x j‖) := sum_le_sum fun b _ => by
    --> b : Fin 5;  x✝ : b ∈ univ  ⊢ Wf (cni n) ‖y b - Rc 0‖ ≤ 1 / ‖y b - x i‖ + 1 / ‖y b - x j‖
    by_cases c : cni n < 2
    --> c : cni n < 2
    · rw [Wf0 c]; /-> ⊢ 0 ≤ 1 / ‖y b - x i‖ + 1 / ‖y b - x j‖ -/ positivity
    --> c : ¬cni n < 2
    have s := (F.2.2.2.1 n (by by_contra g; simp [cni, g] at c)).resolve_left c
    --> s : (↑n + 1) / 2048 ≤ sc (cni n)
    have w := Wf_le L (cni_lt n) (norm_nonneg (y b-Rc 0))
    --> w : Wf (cni n) ‖y b - Rc 0‖ * (‖y b - Rc 0‖ + sc (cni n) / 2) ≤ 2
    have w0 : 0 ≤ Wf (cni n) ‖y b-Rc 0‖ := gs_nn (wpos L (cni_lt n))
    have a1 := norm_sub_pos_iff.2 (n1 b); have a2 := norm_sub_pos_iff.2 (n2 b)
    --> a1 : 0 < ‖y b - x i‖;  a2 : 0 < ‖y b - x j‖
    have t : ‖y b-x i‖+‖y b-x j‖ ≤ 2*‖y b-Rc 0‖+sc (cni n) := by
      simp only [sA, ← dist_eq_norm] at bs ⊢
      --> bs : ↑n ≤ 2048 * (dist (x i) (Rc 0) + dist (x j) (Rc 0)) ∧ 2048 * (dist (x i) (Rc 0) + dist (x j) (Rc 0)) ≤ ↑n + 1
      --> ⊢ dist (y b) (x i) + dist (y b) (x j) ≤ 2 * dist (y b) (Rc 0) + sc (cni n)
      linarith [dist_triangle_right (y b) (x i) (Rc 0), dist_triangle_right (y b) (x j) (Rc 0)]
    trans 4/(‖y b-x i‖+‖y b-x j‖)
    --> ⊢ Wf (cni n) ‖y b - Rc 0‖ ≤ 4 / (‖y b - x i‖ + ‖y b - x j‖)
    · rw [le_div_iff₀ (by positivity)]; /-> ⊢ Wf (cni n) ‖y b - Rc 0‖ * (‖y b - x i‖ + ‖y b - x j‖) ≤ 4 -/ linarith [mul_le_mul_of_nonneg_left t w0]
    --> ⊢ 4 / (‖y b - x i‖ + ‖y b - x j‖) ≤ 1 / ‖y b - x i‖ + 1 / ‖y b - x j‖
    rw [div_add_div _ _ a1.ne' a2.ne', div_le_div_iff₀ (by positivity) (by positivity)]; /-> ⊢ 4 * (‖y b - x i‖ * ‖y b - x j‖) ≤ (1 * ‖y b - x j‖ + ‖y b - x i‖ * 1) * (‖y b - x i‖ + ‖y b - x j‖) -/ linarith [sq_nonneg (‖y b-x i‖-‖y b-x j‖)]
  rw [coul_eq, sum_sub_distrib]; /-> ⊢ ∑ x, Wf (cni n) ‖y x - Rc 0‖ - ∑ x, Vn (y x) + pairSum (Kf (cni n)) y - Lb (cni n) 5 ≤ pairSum (fun x => 1 / x) y - ∑ i, Vn (y i) + … - Lb (cni n) 5 -/ linarith
lemma pair (ha : 0 < a) (a1 : a < 1e-8) (h : i ≠ j) (s : MM.IsState ψ) {E} (hE : E ≤ Uel+nuclearRepulsion nuclei) :
    4*Real.pi*(∫ x, spike a ‖x i-x j‖*ψ x^2) - Lam*(∫ x, SS ‖x i-x j‖*ψ x^2) - 3*a^2*2048^5 ≤ 2*∫ x, QI E (fun x => wp a i j x*ψ x) ψ x := by
  have hψ : Test ψ := ⟨s.1, s.2.1⟩
  have tw := wp_t ha i j
  --> tw : Tempered (wp a i j)
  have z := (Z0.sum (range 4) fun A => (IA_z ha h hψ A).add (IA_z ha h.symm hψ A)).add (((IU_z ha h hψ).add (IU_z ha h.symm hψ)).mul (-1))
  --> z : Z0 fun x => ∑ i_1 ∈ range 4, (IA a i_1 (x i) (x j) (gi i ψ x) (ψ x) + IA a i_1 (x j) (x i) (gi j ψ x) (ψ x)) + -1 * (IU a (x i) (x j) (gi i ψ x) (ψ x) + IU a (x j) (x i) (gi j ψ x) (ψ x))
  have i1 := (wint (spike_t ha i j).slow.weight hψ).const_mul (4*Real.pi)
  --> i1 : Integrable (fun x => 4 * Real.pi * (spike a ‖x i - x j‖ * ψ x ^ 2)) volume
  have i2 := (wint (SS_w L i j) hψ).const_mul Lam
  --> i2 : Integrable (fun x => Lam * (SS ‖x i - x j‖ * ψ x ^ 2)) volume
  have i3 := wint (V := fun _ => 3*a^2*2048^5) (by fun_prop) hψ
  --> i3 : Integrable (fun x => 3 * a ^ 2 * 2048 ^ 5 * ψ x ^ 2) volume
  have i4 := (QI_int E (f := fun x => wp a i j x*ψ x) (by fun_prop) hψ.trial).1
  --> i4 : Integrable (QI E (fun x => wp a i j x * ψ x) ψ) volume
  have i5 := RR_i tw hψ i j
  --> i5 : Integrable (fun x => wp a i j x * RR i j ψ x) volume
  have := z.le ((i1.sub' i2).sub' i3) ((i4.sub' i5).const_mul 2) ?_
  --> this : ∫ (x : Config 7), 4 * Real.pi * (spike a ‖x i - x j‖ * ψ x ^ 2) - Lam * (SS ‖x i - x j‖ * ψ x ^ 2) - 3 * a ^ 2 * 2048 ^ 5 * ψ x ^ 2 ≤ ∫ (x : Config 7), 2 * (QI E (fun x => wp a i j x * ψ x) ψ x - wp a i j x * RR i j ψ x)
  · simp only [integral_sub (i1.sub' i2) i3, integral_sub i1 i2, integral_const_mul, integral_sub i4 i5, s.2.2.2] at this
    --> this : ((4 * Real.pi * ∫ (a_1 : Config 7), spike a ‖a_1 i - a_1 j‖ * ψ a_1 ^ 2) - Lam * ∫ (a : Config 7), SS ‖a i - a j‖ * ψ a ^ 2) - 3 * a ^ 2 * 2048 ^ 5 * 1 ≤ 2 * ((∫ (a_1 : Config 7), QI E (fun x => wp a i j x * ψ x) ψ a_1) - ∫ (a_1 : Config 7), wp a i j a_1 * RR i j ψ a_1)
    linarith [rest F L H G ha h hψ s.2.2.1]
  --> ⊢ ∀ᵐ (x : Config 7), 4 * Real.pi * (spike a ‖x i - x j‖ * ψ x ^ 2) - Lam * (SS ‖x i - x j‖ * ψ x ^ 2) - 3 * a ^ 2 * 2048 ^ 5 * ψ x ^ 2 ≤ 2 * (… - wp a i j x * RR i j ψ x) + (∑ i_1 ∈ range 4, (IA a i_1 (x i) (x j) (gi i ψ x) (ψ x) + IA a i_1 (x j) (x i) (gi j ψ x) (ψ x)) + -1 * (IU a (x i) (x j) (gi i ψ x) (ψ x) + IU a (x j) (x i) (gi j ψ x) (ψ x)))
  filter_upwards [ae_R i, ae_R j, ae_ij h, gi_mul tw hψ.trial, gi_wp ha h] with x n1 n2 n g1 g2
  --> x : Config 7;  n1 : ∀ (A : ℕ), x i - Rc A ≠ 0;  n2 : ∀ (A : ℕ), x j - Rc A ≠ 0;  n : x i - x j ≠ 0
  --> g1 : ∀ (l : Fin 7), gi l (fun x => wp a i j x * ψ x) x = wp a i j x • gi l ψ x + ψ x • gi l (wp a i j) x
  --> g2 : ∀ (l : Fin 7), gi l (wp a i j) x = w1 a ‖x i - x j‖ • ((if l = i then nv (x i - x j) else 0) + if l = j then nv (x j - x i) else 0)
  have p := pointw F L ha a1 n1 n2 n (gi i ψ x) (gi j ψ x) (ψ x)
  have e := mul_le_mul_of_nonneg_left hE (mul_nonneg (mul_nonneg (om_nn F (norm_nonneg (x i-x j))) (ir_nn a ‖x i-x j‖)) (sq_nonneg (ψ x)))
  --> e : om 1 3 ‖x i - x j‖ * ir a ‖x i - x j‖ * ψ x ^ 2 * E ≤ om 1 3 ‖x i - x j‖ * ir a ‖x i - x j‖ * ψ x ^ 2 * (Uel + nuclearRepulsion nuclei)
  have q : ∑ l, inner ℝ (gi l (fun x => wp a i j x*ψ x) x) (gi l ψ x) = wp a i j x*∑ l, ‖gi l ψ x‖^2 + ψ x*(w1 a ‖x i-x j‖*(inner ℝ (gi i ψ x) (nv (x i-x j)) + inner ℝ (gi j ψ x) (nv (x j-x i)))) := by
    simp only [real_inner_comm (gi _ ψ x), g1, g2, inner_add_right, real_inner_smul_right, sum_add_distrib, ← mul_sum, real_inner_self_eq_norm_sq]
    --> ⊢ wp a i j x * ∑ i, ‖gi i ψ x‖ ^ 2 + ψ x * (w1 a ‖x i - x j‖ * (∑ x_1, inner ℝ (gi x_1 ψ x) (if x_1 = i then nv (x i - x j) else 0) + ∑ x_1, inner ℝ (gi x_1 ψ x) (if x_1 = j then nv (x j - x i) else 0))) = …
    simp [apply_ite (inner ℝ _), real_inner_self_eq_norm_sq]
  rw [QI, ← sum_div, q]
  --> ⊢ … ≤ 2 * ((wp a i j x * ∑ l, ‖gi l ψ x‖ ^ 2 + ψ x * (w1 a ‖x i - x j‖ * (inner ℝ (gi i ψ x) (nv (x i - x j)) + inner ℝ (gi j ψ x) (nv (x j - x i))))) / 2 + (MM.potential x - E) * (wp a i j x * ψ x * ψ x) - wp a i j x * RR i j ψ x) + …
  simp only [RR, KP, gi_sq, wp, molecule, w0] at p ⊢
  --> ⊢ … ≤ 2 * ((om 1 3 ‖x i - x j‖ * ir a ‖x i - x j‖ * ∑ l, ‖gi l ψ x‖ ^ 2 + …) / 2 + (coulomb nuclei x + nuclearRepulsion nuclei - E) * (om 1 3 ‖x i - x j‖ * ir a ‖x i - x j‖ * ψ x * ψ x) - om 1 3 ‖x i - x j‖ * ir a ‖x i - x j‖ * ((∑ l, ‖gi l ψ x‖ ^ 2 - ‖gi i ψ x‖ ^ 2 - ‖gi j ψ x‖ ^ 2) / 2 + (coulomb nuclei x + Vn (x i) + Vn (x j) - 1 / ‖x i - x j‖ - KK (x i) (x j)) * ψ x ^ 2)) + …
  linear_combination p+2*e
lemma total (U : Up.Facts) (ha : 0 < a) (a1 : a < 1e-12) : ∀ᶠ ψ in nearGround MM, 4*Real.pi*mean (pairSum (spike a)) ψ ≤ Lam*(Uel-Lb 0 7)+0.00001 := by
  filter_upwards [nearGround_state (upper U), stat ha (δ := 1e-6) (by norm_num)] with ψ ⟨s, e⟩ st
  --> ψ : Config 7 → ℝ;  s : MM.IsState ψ;  e : MM.energy ψ < Uel + nuclearRepulsion nuclei
  --> st : ∫ (x : Config 7), QI MM.groundEnergy (fun x => WW a x * ψ x) ψ x ≤ 1e-6
  have hψ : Test ψ := ⟨s.1, s.2.1⟩
  have sm (f : Fin 7 → Fin 7 → Config 7 → ℝ) (h : ∀ i j, Integrable (f i j)) : ∑ i, ∑ j ∈ Iio i, ∫ x, f i j x = ∫ x, ∑ i, ∑ j ∈ Iio i, f i j x := by
    rw [integral_finsetSum _ fun i _ => integrable_finsetSum _ fun j _ => h i j]
    --> ⊢ ∑ i, ∑ j < i, ∫ (x : Config 7), f i j x = ∑ i, ∫ (a : Config 7), ∑ i_1 < i, f i i_1 a ∂volume
    exact sum_congr rfl fun i _ => (integral_finsetSum _ fun j _ => h i j).symm
  have k := sum_le_sum (s := univ) fun i _ => sum_le_sum (s := Iio i) fun j h => pair F L H G ha (by linarith) (mem_Iio.1 h).ne' s (upper U).le
  --> k : ∑ i, ∑ i_1 < i, (((4 * Real.pi * ∫ (x : Config 7), spike a ‖x i - x i_1‖ * ψ x ^ 2) - Lam * ∫ (x : Config 7), SS ‖x i - x i_1‖ * ψ x ^ 2) - 3 * a ^ 2 * 2048 ^ 5) ≤ ∑ i, ∑ i_1 < i, 2 * ∫ (x : Config 7), QI (molecule 7 4 nuclei).groundEnergy (fun x => wp a i i_1 x * ψ x) ψ x
  have cn (c : ℝ) : ∑ i : Fin 7, ∑ j ∈ Iio i, c = 21*c := by simp [Fin.sum_univ_seven]; /-> ⊢ c + 2 * c + 3 * c + 4 * c + 5 * c + 6 * c = 21 * c -/ ring
  simp only [sum_sub_distrib] at k; rw [cn] at k; simp only [← mul_sum] at k
  --> k : ((4 * Real.pi * ∑ i, ∑ i_1 < i, …) - Lam * ∑ i, ∑ i_1 < i, …) - 21 * (3 * a ^ 2 * 2048 ^ 5) ≤ 2 * ∑ i, ∑ i_1 < i, …
  rw [sm _ fun i j => wint (spike_t ha i j).slow.weight hψ, sm _ fun i j => wint (SS_w L i j) hψ,
    sm _ fun i j => (QI_int _ (hψ.trial.tempered_mul (wp_t ha i j)) hψ.trial).1] at k
  --> k : ((4 * Real.pi * ∫ (x : Config 7), ∑ i, ∑ j < i, spike a ‖x i - x j‖ * ψ x ^ 2) - Lam * ∫ (x : Config 7), ∑ i, ∑ j < i, SS ‖x i - x j‖ * ψ x ^ 2) - 21 * (3 * a ^ 2 * 2048 ^ 5) ≤ 2 * ∫ (x : Config 7), ∑ i, ∑ j < i, QI (molecule 7 4 nuclei).groundEnergy (fun x => wp a i j x * ψ x) ψ x
  simp only [← sum_mul] at k
  --> k : ((4 * Real.pi * ∫ (x : Config 7), (∑ i, ∑ i_1 < i, spike a ‖x i - x i_1‖) * ψ x ^ 2) - Lam * ∫ (x : Config 7), (∑ i, ∑ i_1 < i, SS ‖x i - x i_1‖) * ψ x ^ 2) - 21 * (3 * a ^ 2 * 2048 ^ 5) ≤ …
  have q : ∫ x, ∑ i, ∑ j ∈ Iio i, QI MM.groundEnergy (fun x => wp a i j x*ψ x) ψ x = ∫ x, QI MM.groundEnergy (fun x => WW a x*ψ x) ψ x := by
    apply integral_congr_ae
    --> ⊢ (fun a_1 => ∑ i, ∑ j < i, QI MM.groundEnergy (fun x => wp a i j x * ψ x) ψ a_1) =ᵐ[volume] QI MM.groundEnergy (fun x => WW a x * ψ x) ψ
    filter_upwards [gi_WW ha, gi_mul (WW_t ha) hψ.trial, ae_all_iff.2 fun i => ae_all_iff.2 fun j => gi_mul (wp_t ha i j) hψ.trial] with x p q r
    --> x : Config 7;  p : ∀ (l : Fin 7), gi l (WW a) x = ∑ i, ∑ j < i, gi l (wp a i j) x
    --> q : ∀ (l : Fin 7), gi l (fun x => WW a x * ψ x) x = WW a x • gi l ψ x + ψ x • gi l (WW a) x
    --> r : ∀ (i i_1 l : Fin 7), gi l (fun x => wp a i i_1 x * ψ x) x = wp a i i_1 x • gi l ψ x + ψ x • gi l (wp a i i_1) x
    --> ⊢ ∑ i, ∑ j < i, QI MM.groundEnergy (fun x => wp a i j x * ψ x) ψ x = QI MM.groundEnergy (fun x => WW a x * ψ x) ψ x
    simp only [QI, sum_add_distrib]
    --> ⊢ ∑ x_1, ∑ x_2 < x_1, ∑ l, inner ℝ (gi l (fun x => wp a x_1 x_2 x * ψ x) x) (gi l ψ x) / 2 + ∑ x_1, ∑ x_2 < x_1, (MM.potential x - MM.groundEnergy) * (wp a x_1 x_2 x * ψ x * ψ x) = ∑ l, inner ℝ (gi l (fun x => WW a x * ψ x) x) (gi l ψ x) / 2 + (MM.potential x - MM.groundEnergy) * (WW a x * ψ x * ψ x)
    refine congrArg₂ _ ?_ (by simp only [WW, sum_mul, mul_sum])
    --> ⊢ ∑ x_1, ∑ x_2 < x_1, ∑ l, inner ℝ (gi l (fun x => wp a x_1 x_2 x * ψ x) x) (gi l ψ x) / 2 = ∑ l, inner ℝ (gi l (fun x => WW a x * ψ x) x) (gi l ψ x) / 2
    rw [sum_congr rfl fun i _ => sum_comm, sum_comm]
    --> ⊢ ∑ y, ∑ x_1, ∑ x_2 < x_1, inner ℝ (gi y (fun x => wp a x_1 x_2 x * ψ x) x) (gi y ψ x) / 2 = …
    refine sum_congr rfl fun l _ => ?_
    --> l : Fin 7;  x✝ : l ∈ univ
    --> ⊢ ∑ x_1, ∑ x_2 < x_1, inner ℝ (gi l (fun x => wp a x_1 x_2 x * ψ x) x) (gi l ψ x) / 2 = …
    rw [q, p]; simp only [r, ← sum_div, ← sum_inner, sum_add_distrib, ← smul_sum, ← sum_smul]; /-> ⊢ inner ℝ ((∑ i, ∑ i_1 < i, wp a i i_1 x) • gi l ψ x + ψ x • ∑ x_1, ∑ x_2 < x_1, gi l (wp a x_1 x_2) x) (gi l ψ x) / 2 = inner ℝ (WW a x • gi l ψ x + ψ x • ∑ i, ∑ j < i, gi l (wp a i j) x) (gi l ψ x) / 2 -/ rfl
  have ws : Weight (pairSum (N := 7) SS) := Weight.sum _ fun i _ => Weight.sum _ fun j _ => SS_w L i j
  have hv := MM_mild.weight
  --> hv : Weight MM.potential
  have m := many L H G (c := 0) (by norm_num) (by norm_num : 4 ≤ 7) hψ s.2.2.1 (V := fun x => MM.potential x - pairSum SS x - (nuclearRepulsion nuclei+Lb 0 7)) (by fun_prop)
    (.of_forall fun x => by simp only [molecule, coul_eq, Wf0 two_pos, pairSum, SS, sum_sub_distrib, sum_const_zero]; /-> x : Fin 7 → Space  ⊢ 0 - ∑ x_1, Vn (x x_1) + ∑ i, ∑ j < i, Kf 0 ‖x i - x j‖ - Lb 0 7 ≤ ∑ x_1, ∑ x_2 < x_1, 1 / ‖x x_1 - x x_2‖ - ∑ x_1, Vn (x x_1) + nuclearRepulsion nuclei - (∑ x_1, ∑ x_2 < x_1, 1 / ‖x x_1 - x x_2‖ - ∑ x_1, ∑ x_2 < x_1, Kf 0 ‖x x_1 - x x_2‖) - (nuclearRepulsion nuclei + Lb 0 7) -/ linarith)
  --> m : 0 ≤ ∫ (x : Config 7), ∑ i, gradSqOf i ψ x / 2 + (MM.potential x - pairSum SS x - (nuclearRepulsion nuclei + Lb 0 7)) * ψ x ^ 2
  simp (disch := fun_prop) only [sub_mul, integral_add, integral_sub, integral_finsetSum, integral_div, integral_const_mul, s.2.2.2] at m
  --> m : 0 ≤ ∑ x, (∫ (a : Config 7), gradSqOf x ψ a) / 2 + (((∫ (a : Config 7), MM.potential a * ψ a ^ 2) - ∫ (a : Config 7), pairSum SS a * ψ a ^ 2) - (nuclearRepulsion nuclei + Lb 0 7) * 1)
  rw [energy_eq hv hψ.trial] at e
  --> e : ∑ i, (∫ (x : Config 7), gradSqOf i ψ x) / (2 * MM.mass i) + ∫ (x : Fin 7 → Space), MM.potential x * ψ x ^ 2 < Uel + nuclearRepulsion nuclei
  simp only [show ∀ i, MM.mass i = 1 from fun _ => rfl, mul_one] at e
  --> e : ∑ x, (∫ (x_1 : Config 7), gradSqOf x ψ x_1) / 2 + … < Uel + nuclearRepulsion nuclei
  have b := mul_le_mul_of_nonneg_left (by linarith : ∫ x, pairSum SS x*ψ x^2 ≤ Uel-Lb 0 7) F.1
  --> b : Lam * ∫ (x : Fin 7 → Space), pairSum SS x * ψ x ^ 2 ≤ Lam * (Uel - Lb 0 7)
  simp only [mean, pairSum] at b ⊢
  --> b : Lam * ∫ (x : Fin 7 → Space), (∑ i, ∑ j < i, SS ‖x i - x j‖) * ψ x ^ 2 ≤ Lam * (Uel - Lb 0 7)
  --> ⊢ 4 * Real.pi * ∫ (x : Fin 7 → Space), (∑ i, ∑ j < i, spike a ‖x i - x j‖) * ψ x ^ 2 ≤ Lam * (Uel - Lb 0 7) + 1e-5
  linarith [pow_le_pow_left₀ ha.le a1.le 2]
lemma final (U : Up.Facts) : quantity ∈ Set.Icc 0 ((Lam*(Uel-Lb 0 7)+0.00001)/(4*Real.pi)) := by
  have k : ∀ᶠ a in 𝓝[>] (0:ℝ), MM.groundValue (mean (pairSum (spike a))) ∈ Set.Icc 0 ((Lam*(Uel-Lb 0 7)+0.00001)/(4*Real.pi)) := by
    filter_upwards [Ioo_mem_nhdsGT (by norm_num : (0:ℝ) < 1e-12)] with a h
    --> a : ℝ;  h : a ∈ Set.Ioo 0 1e-12
    exact (regular_molecule _ _ _).groundValue_mem ((total F L H G U h.1 h.2).mono fun ψ g =>
      ⟨integral_nonneg fun x => by simp only [Pi.zero_apply, pairSum, spike]; positivity, (le_div_iff₀' (by positivity)).2 g⟩)
  exact liminf_mem (k.mono fun _ h => h.1) (k.mono fun _ h => h.2).frequently
end W
end
end

-- Module Bnd
def Bnd.Facts : Prop :=
  ((((((Numerics.«Lam») * (Numerics.«Uel» - (Numerics.«Lb» (0 : ℕ) (7 : ℕ)))) + (0.00001 : ℝ)) / ((4 : ℝ) * Real.pi))) < (39.0670 : ℝ)) ∧
  True
section

end

-- Module Main
theorem Facts.Cnt (h : _root_.Facts) : Cnt.Facts :=
  ⟨h.1, h.2.1, h.2.2.1, h.2.2.2.1, h.2.2.2.2.1, trivial⟩
theorem Facts.Leh (h : _root_.Facts) : Leh.Facts :=
  ⟨h.2.2.2.2.2.1, h.2.2.2.2.2.2.1, h.2.2.2.2.2.2.2.1, trivial⟩
theorem Facts.Low (h : _root_.Facts) : Low.Facts := …  -- left out, as it's much like another proof
theorem Facts.PN (h : _root_.Facts) : PN.Facts := …  -- left out, as it's much like another proof
theorem Facts.Up (h : _root_.Facts) : Up.Facts := …  -- left out, as it's much like another proof
theorem Facts.Bnd (h : _root_.Facts) : Bnd.Facts :=
  ⟨h.2.2.2.2.2.2.2.2.2.2.2.2.2.2.2.2.2.2.2.2.2.2.2.2.2.2.2.2.1, trivial⟩
section
theorem main : Facts → Claim (0.0) ∧ ¬Claim (39.0670) := fun h => by
  --> ⊢ Claim 0.0 ∧ ¬Claim 39.0670
  have k := W.final h.PN h.Low h.Cnt h.Leh h.Up
  --> k : quantity ∈ Set.Icc 0 ((Numerics.Lam * (Numerics.Uel - Numerics.Lb 0 7) + 1e-5) / (4 * Real.pi))
  exact ⟨le_trans (by norm_num) k.1, not_le.2 (k.2.trans_lt h.Bnd.1)⟩
end
```
